# HeSi¹³⁺: spin contact: bounds proved in Lean

## Problem

I want rigorous lower and upper bounds on the Fermi contact spin density in the lowest state of HeSi¹³⁺ with its nuclei 0.7 bohr apart, among the states with 2 of the 3 spins up. That is the density of spin-up electrons less that of spin-down electrons at the silicon nucleus at (0, 0, -0.087), in bohr⁻³. The Hamiltonian is the nonrelativistic Coulomb one, with fixed point nuclei, whose positions the Lean file below gives in bohr. If the lowest level is degenerate, I want the least value over its real wave functions.

## Result

The exact value is between -1495.0 and 4920.43.

## The claim in Lean 4

```lean
import Mathlib

open MeasureTheory

abbrev Space := EuclideanSpace ℝ (Fin 3)

/-- `N` quantum particles: their masses, their potential energy, and a condition on their wave function. -/
structure Particles (N : ℕ) where
  mass : Fin N → ℝ
  potential : (Fin N → Space) → ℝ
  Allowed : ((Fin N → Space) → ℝ) → Prop

def Particles.IsState {N : ℕ} (S : Particles N) (ψ : (Fin N → Space) → ℝ) : Prop :=
  ContDiff ℝ (⊤ : ℕ∞) ψ ∧ HasCompactSupport ψ ∧ S.Allowed ψ ∧ ∫ x, ψ x ^ 2 = 1

noncomputable def kinetic {N : ℕ} (mass : Fin N → ℝ) (ψ : (Fin N → Space) → ℝ)
    (x : Fin N → Space) : ℝ :=
  ∑ i, ∑ k, fderiv ℝ ψ x (Pi.single i (EuclideanSpace.single k 1)) ^ 2 / (2 * mass i)

noncomputable def Particles.energy {N : ℕ} (S : Particles N) (ψ : (Fin N → Space) → ℝ) : ℝ :=
  ∫ x, (kinetic S.mass ψ x + S.potential x * ψ x ^ 2)

noncomputable def Particles.groundEnergy {N : ℕ} (S : Particles N) : ℝ :=
  sInf (S.energy '' {ψ | S.IsState ψ})

/-- The Pauli principle for electrons, of which the first `up` have spin up and the rest spin down. -/
def Pauli {N : ℕ} (up : ℕ) (ψ : (Fin N → Space) → ℝ) : Prop :=
  ∀ i j : Fin N, i ≠ j → (i.val < up ↔ j.val < up) → ∀ x, ψ (x ∘ Equiv.swap i j) = -ψ x

/-- The Coulomb energy of electrons at `x`, among nuclei given as (charge, position). -/
noncomputable def coulomb {N : ℕ} (nuclei : List (ℝ × Space)) (x : Fin N → Space) : ℝ :=
  ∑ i, ((∑ j ∈ Finset.Iio i, 1 / ‖x i - x j‖) - (nuclei.map fun n => n.1 / ‖x i - n.2‖).sum)

/-- The Coulomb repulsion of the nuclei, with each pair counted once. -/
noncomputable def nuclearRepulsion : List (ℝ × Space) → ℝ
  | [] => 0
  | n :: rest => (rest.map fun m => n.1 * m.1 / ‖n.2 - m.2‖).sum + nuclearRepulsion rest

/-- `N` electrons, `up` of them with spin up, among fixed nuclei. -/
noncomputable def molecule (N up : ℕ) (nuclei : List (ℝ × Space)) : Particles N where
  mass _ := 1
  potential x := coulomb nuclei x + nuclearRepulsion nuclei
  Allowed := Pauli up

/-- The same particles, with a further condition on their wave function. -/
def Particles.restrict {N : ℕ} (S : Particles N) (P : ((Fin N → Space) → ℝ) → Prop) : Particles N :=
  { S with Allowed := fun ψ => S.Allowed ψ ∧ P ψ }

/-- The same particles, with `V` added to their potential energy. -/
def Particles.perturb {N : ℕ} (S : Particles N) (V : (Fin N → Space) → ℝ) : Particles N :=
  { S with potential := fun x => S.potential x + V x }

/-- The energy levels, by the min-max principle. They are counted from 0, with multiplicity. -/
noncomputable def Particles.level {N : ℕ} (S : Particles N) (k : ℕ) : ℝ :=
  sInf {E | ∃ ψ : Fin (k + 1) → (Fin N → Space) → ℝ, ∀ c : Fin (k + 1) → ℝ, ∑ a, c a ^ 2 = 1 →
    S.IsState (∑ a, c a • ψ a) ∧ S.energy (∑ a, c a • ψ a) ≤ E}

noncomputable def mean {N : ℕ} (f ψ : (Fin N → Space) → ℝ) : ℝ :=
  ∫ x, f x * ψ x ^ 2

/-- The value of `A` in the ground state, or its least value if there are several: the lower limit of
`A ψ` as the energy of `ψ` tends to the lowest. -/
noncomputable def Particles.groundValue {N : ℕ} (S : Particles N) (A : ((Fin N → Space) → ℝ) → ℝ) : ℝ :=
  sSup {a | ∃ ε > 0, ∀ ψ, S.IsState ψ → S.energy ψ ≤ S.groundEnergy + ε → a ≤ A ψ}

/-- The ground state's mean of a singular function, given as the limit of `f a` as `a` falls to 0. -/
noncomputable def Particles.singularMean {N : ℕ} (S : Particles N)
    (f : ℝ → (Fin N → Space) → ℝ) : ℝ :=
  Filter.liminf (fun a => S.groundValue (mean (f a))) (nhdsWithin 0 (Set.Ioi 0))

/-- As `a` falls to 0, `spike a ‖y‖` tends to Dirac's delta function in three dimensions. -/
noncomputable def spike (a r : ℝ) : ℝ :=
  3 * a ^ 2 / (4 * Real.pi * Real.sqrt (r ^ 2 + a ^ 2) ^ 5)

/-- The sum of `g` over the electrons with spin up, less its sum over those with spin down. -/
noncomputable def spinSum {N : ℕ} (up : ℕ) (g : Space → ℝ) (x : Fin N → Space) : ℝ :=
  ∑ i : Fin N, if i.val < up then g (x i) else -g (x i)

noncomputable def nuclei : List (ℝ × Space) :=
  [(14, !₂[0, 0, -0.087]), (2, !₂[0, 0, 0.613])]

noncomputable def quantity : ℝ :=
  (molecule 3 2 nuclei).singularMean fun a => spinSum 2 fun y => spike a ‖y - !₂[0, 0, -0.087]‖

def Claim (bound : ℝ) : Prop :=
  bound ≤ quantity
```

No numerical facts are assumed, so `Facts` below is just `True`.

## Proof

Comments that start with `-->` or `/->` are Lean's own output: what is new in the first goal and its hypotheses before the next tactic, apart from very long entries. In them, … is a subterm that hasn't changed since that goal or hypothesis was last shown.

```lean
set_option maxHeartbeats 1000000
set_option maxRecDepth 20000
noncomputable section
abbrev oo : WithTop ℕ∞ := (⊤:ℕ∞)
def Rad (F G:ℝ→ℝ) := ∀ s, 0<s → ContDiffAt ℝ oo F s ∧ HasDerivAt F (G s) s
structure Cert (F G y z:ℝ→ℝ) (I C:ℝ) : Prop where
  dF : Rad F G
  dy : Rad y z
  p : ∀s,0<s → 0<F s
  q : ∀s,0<s → 0≤3/s-F s
  r : ∀s,0<s → 3/10≤ s → 0≤1/50-F s
  s : ∀s,0<s → 0≤1000/s^2-G s
  t : ∀s,0<s → 0≤1000/s^2+G s
  u : ∀s,0<s → 0≤ -z s/s-(30001/10000)/s^5+1000000/s^4
  v : ∀s,0<s → 0≤2*F s*(3*y s+z s*s+4*F s*(I-14/s-2*(143/100+2*s+11/2*s^2))+C)-(G s+y s*s)^2
section
variable {E:Type} [MeasureSpace E] {f g:E →ℝ} {a b:ℝ}
structure HI (f:E →ℝ) (a:ℝ) : Prop where
  i : Integrable f
  e : ∫x,f x=a
lemma hi (h:Integrable f) : HI f (∫x,f x) := ⟨h,rfl⟩
lemma HI.add (h:HI f a) (k:HI g b) : HI (fun x=>f x+g x) (a+b) := ⟨h.i.add k.i,by rw [integral_add h.i k.i,h.e,k.e]⟩
lemma HI.sub (h:HI f a) (k:HI g b) : HI (fun x=>f x-g x) (a-b) := ⟨h.i.sub k.i,by rw [integral_sub h.i k.i,h.e,k.e]⟩
lemma HI.mul (h:HI f a) (c:ℝ) : HI (fun x=>c*f x) (c*a) := ⟨h.i.const_mul c,by rw [integral_const_mul,h.e]⟩
lemma HI.le (h:HI f a) (k:HI g b) (l:∀x,f x≤g x) : a≤b := by rw [←h.e,←k.e]; exact integral_mono h.i k.i l
lemma HI.cg (h:HI f a) (l:∀x,f x=g x) : HI g a := by rwa [←funext l]
end
def S (a:ℝ) (u : Space) := √(‖u‖^2+a^2)
lemma Sp {a:ℝ} (h:0<a) (u) : 0<S a u := by unfold S; positivity
lemma Ssq (a u) : S a u^2=‖u‖^2+a^2 := Real.sq_sqrt (by positivity)
lemma Sa (a u) : a≤S a u := Real.le_sqrt_of_sq_le (by nlinarith [sq_nonneg ‖u‖])
lemma Sr (a u) : ‖u‖≤S a u := Real.le_sqrt_of_sq_le (by nlinarith)
lemma nsq (u : Space) : ‖u‖^2=u 0^2+u 1^2+u 2^2 := by simp [EuclideanSpace.norm_sq_eq,Fin.sum_univ_three]
section
variable {E:Type} [NormedAddCommGroup E] [NormedSpace ℝ E]
structure Fr (E:Type) [NormedAddCommGroup E] [NormedSpace ℝ E] where
  L : E →L[ℝ] Space
  e : Fin 3 → E
  h : ∀k,L (e k)=EuclideanSpace.single k 1
structure Ts (f:E →ℝ) : Prop where
  s : ContDiff ℝ oo f
  k : HasCompactSupport f
variable {f g:E →ℝ} {F G:ℝ→ℝ} {a:ℝ}
lemma df (h:ContDiff ℝ oo f) (x) : DifferentiableAt ℝ f x := h.differentiable (by simp [oo]) x
lemma dc (h:ContDiff ℝ oo f) (v) : Continuous fun x=>fderiv ℝ f x v := (h.continuous_fderiv (by simp [oo])).clm_apply continuous_const
lemma dmul (h:ContDiff ℝ oo f) (k:ContDiff ℝ oo g) (x v) : fderiv ℝ (fun x=>f x*g x) x v=f x*fderiv ℝ g x v+g x*fderiv ℝ f x v := by
  rw [fderiv_fun_mul (df h x) (df k x)]; /-> ⊢ (f x • fderiv ℝ g x + g x • fderiv ℝ f x) v = f x * (fderiv ℝ g x) v + g x * (fderiv ℝ f x) v -/ simp
lemma Ts.mul (h:Ts f) (k:ContDiff ℝ oo g) : Ts fun x=>g x*f x := ⟨k.mul h.s,h.k.mul_left⟩
def D (P:Fr E) (f:E →ℝ) (x:E) := ∑k,fderiv ℝ f x (P.e k)^2
def R (P:Fr E) (c : Space) (f:E →ℝ) (x:E) := ∑k,(P.L x-c) k*fderiv ℝ f x (P.e k)
lemma Dn (P:Fr E) (f x) : 0≤D P f x := by unfold D; /-> ⊢ 0 ≤ ∑ k, (fderiv ℝ f x) (P.e k) ^ 2 -/ positivity
lemma sos (P:Fr E) (c f x) (t:ℝ) : 0≤D P f x+2*t*R P c f x+t^2*‖P.L x-c‖^2 := by
  have : 0≤∑k,(fderiv ℝ f x (P.e k)+t*(P.L x-c) k)^2 := by positivity
  simp only [D,R,nsq,Fin.sum_univ_three] at *; linarith
lemma Rad.sm (h:Rad F G) (ha:0<a) (P:Fr E) (c) : ContDiff ℝ oo fun x=>F (S a (P.L x-c)) := by
  have : ContDiff ℝ oo fun x=>S a (P.L x-c) := (((P.L.contDiff.sub contDiff_const).norm_sq ℝ).add contDiff_const).sqrt (fun x=>by positivity)
  exact contDiff_iff_contDiffAt.2 fun x=>(h _ (Sp ha _)).1.comp x this.contDiffAt
lemma Rad.d (h:Rad F G) (ha:0<a) (P:Fr E) (c x k) : fderiv ℝ (fun x=>F (S a (P.L x-c))) x (P.e k)=G (S a (P.L x-c))/S a (P.L x-c)*(P.L x-c) k := by
  have := ((((P.L.hasFDerivAt (x:=x)).sub_const c).norm_sq).add_const (a^2)).sqrt (by positivity)
  --> this : HasFDerivAt (fun y => √(‖P.L y - c‖ ^ 2 + a ^ 2)) ((1 / (2 * √(‖P.L x - c‖ ^ 2 + a ^ 2))) • 2 • (innerSL ℝ) (P.L x - c) ∘SL P.L) x
  have := ((h _ (Sp ha (P.L x-c))).2.comp_hasFDerivAt x this).fderiv
  --> this : fderiv ℝ (F ∘ fun y => √(‖P.L y - c‖ ^ 2 + a ^ 2)) x = G (S a (P.L x - c)) • … • 2 • (innerSL ℝ) (P.L x - c) ∘SL P.L
  erw [this]
  --> ⊢ (G (S a (P.L x - c)) • (1 / (2 * √(‖P.L x - c‖ ^ 2 + a ^ 2))) • 2 • (innerSL ℝ) (P.L x - c) ∘SL P.L) (P.e k) = …
  simp [P.h,EuclideanSpace.inner_single_right,S]
  --> ⊢ G √(‖P.L x - c‖ ^ 2 + a ^ 2) * ((√(‖P.L x - c‖ ^ 2 + a ^ 2))⁻¹ * 2⁻¹ * (2 * ((P.L x).ofLp k - c.ofLp k))) = G √(‖P.L x - c‖ ^ 2 + a ^ 2) / √(‖P.L x - c‖ ^ 2 + a ^ 2) * ((P.L x).ofLp k - c.ofLp k)
  ring
variable [MeasureSpace E] [BorelSpace E] [FiniteDimensional ℝ E] [(volume:Measure E).IsAddHaarMeasure]
lemma Ts.int (h:Ts f) (k:Continuous g) (z:∀x,f x=0 → fderiv ℝ f x=0 → g x=0) : Integrable g :=
  k.integrable_of_hasCompactSupport (HasCompactSupport.intro h.k fun x hx=>z x (image_eq_zero_of_notMem_tsupport hx) (fderiv_of_notMem_tsupport ℝ hx))
lemma Ts.n (h:Ts f) : HI (fun x=>f x^2) (∫x,f x^2) := hi (h.int (h.s.continuous.pow 2) (by intro x a b; /-> x : E;  a : f x = 0;  b : fderiv ℝ f x = 0  ⊢ f x ^ 2 = 0 -/ simp [a]))
lemma Ts.d (h:Ts f) (P:Fr E) : HI (D P f) (∫x,D P f x) := hi (h.int (continuous_finset_sum _ fun k _=>(dc h.s _).pow 2) (by intro x a b; /-> x : E;  a : f x = 0;  b : fderiv ℝ f x = 0  ⊢ D P f x = 0 -/ simp [D,b]))
lemma Ts.z (h:Ts f) (v) : HI (fun x=>fderiv ℝ f x v) 0 := by
  have i := h.int (dc h.s v) (by intro x a b; /-> x : E;  a : f x = 0;  b : fderiv ℝ f x = 0  ⊢ (fderiv ℝ f x) v = 0 -/ simp [b])
  --> i : Integrable (fun x => (fderiv ℝ f x) v) volume
  refine ⟨i,?_⟩
  --> ⊢ ∫ (x : E), (fderiv ℝ f x) v = 0
  have := integral_mul_fderiv_eq_neg_fderiv_mul_of_integrable (μ:=volume) (f:=fun _:E=>(1:ℝ)) (g:=f) (v:=v) (by simp) (by simpa using i) (by simpa using h.int h.s.continuous (fun _ a _=>a)) (by simp) (fun x _=>df h.s x)
  --> this : ∫ (x : E), 1 * (fderiv ℝ f x) v = -∫ (x : E), (fderiv ℝ (fun x => 1) x) v * f x
  simpa using this
lemma Ts.div (h:Ts f) (r:Rad F G) (ha:0<a) (P:Fr E) (c) : HI (fun x=>(3*F (S a (P.L x-c))+G (S a (P.L x-c))/S a (P.L x-c)*‖P.L x-c‖^2)*f x+F (S a (P.L x-c))*R P c f x) 0 := by
  have m : ∀k,ContDiff ℝ oo fun x=>(P.L x-c) k := fun k=>(EuclideanSpace.proj k : Space →L[ℝ]ℝ).contDiff.comp (P.L.contDiff.sub contDiff_const)
  have d : ∀k x,fderiv ℝ (fun x=>(P.L x-c) k) x (P.e k)=1 := fun k x=>(DFunLike.congr_fun ((EuclideanSpace.proj k : Space →L[ℝ]ℝ).hasFDerivAt.comp x (P.L.hasFDerivAt.sub_const c)).fderiv (P.e k)).trans (by simp [P.h])
  have z := fun k=>((h.mul (r.sm ha P c)).mul (m k)).z (P.e k)
  --> z : ∀ (k : Fin 3), HI (fun x => (fderiv ℝ (fun x => (P.L x - c).ofLp k * (F (S a (P.L x - c)) * f x)) x) (P.e k)) 0
  have := ((z 0).add (z 1)).add (z 2)
  --> this : HI (fun x => (fderiv ℝ (fun x => (P.L x - c).ofLp 0 * (F (S a (P.L x - c)) * f x)) x) (P.e 0) + (fderiv ℝ (fun x => (P.L x - c).ofLp 1 * (F (S a (P.L x - c)) * f x)) x) (P.e 1) + (fderiv ℝ (fun x => (P.L x - c).ofLp 2 * (F (S a (P.L x - c)) * f x)) x) (P.e 2)) (0 + 0 + 0)
  simp only [add_zero] at this
  --> this : HI (fun x => (fderiv ℝ (fun x => (P.L x - c).ofLp 0 * (F (S a (P.L x - c)) * f x)) x) (P.e 0) + (fderiv ℝ (fun x => (P.L x - c).ofLp 1 * (F (S a (P.L x - c)) * f x)) x) (P.e 1) + (fderiv ℝ (fun x => (P.L x - c).ofLp 2 * (F (S a (P.L x - c)) * f x)) x) (P.e 2)) 0
  refine this.cg fun x=>?_
  --> x : E
  --> ⊢ (fderiv ℝ (fun x => (P.L x - c).ofLp 0 * (F (S a (P.L x - c)) * f x)) x) (P.e 0) + (fderiv ℝ (fun x => (P.L x - c).ofLp 1 * (F (S a (P.L x - c)) * f x)) x) (P.e 1) + (fderiv ℝ (fun x => (P.L x - c).ofLp 2 * (F (S a (P.L x - c)) * f x)) x) (P.e 2) = …
  simp only [dmul (m _) (h.mul (r.sm ha P c)).s,d,dmul (r.sm ha P c) h.s,r.d ha,R,nsq,Fin.sum_univ_three]; ring
lemma Rsq (h:Ts f) (P:Fr E) (c x) : R P c (fun x=>f x*f x) x=2*f x*R P c f x := by
  simp only [R,dmul h.s h.s,Fin.sum_univ_three]; /-> ⊢ (P.L x - c).ofLp 0 * (f x * (fderiv ℝ f x) (P.e 0) + f x * (fderiv ℝ f x) (P.e 0)) + (P.L x - c).ofLp 1 * (f x * (fderiv ℝ f x) (P.e 1) + f x * (fderiv ℝ f x) (P.e 1)) + (P.L x - c).ofLp 2 * (f x * (fderiv ℝ f x) (P.e 2) + f x * (fderiv ℝ f x) (P.e 2)) = 2 * f x * ((P.L x - c).ofLp 0 * (fderiv ℝ f x) (P.e 0) + (P.L x - c).ofLp 1 * (fderiv ℝ f x) (P.e 1) + (P.L x - c).ofLp 2 * (fderiv ℝ f x) (P.e 2)) -/ ring
lemma Fr.ae (P:Fr E) (c) : ∀ᵐ x:E, 0<‖P.L x-c‖ := by
  have s : Function.Surjective P.L := fun u=>⟨∑k,u k • P.e k,by ext j; /-> u : Space;  j : Fin 3  ⊢ (P.L (∑ k, u.ofLp k • P.e k)).ofLp j = u.ofLp j -/ fin_cases j <;> simp [P.h,Fin.sum_univ_three]⟩
  have := (ae_comp_linearMap_mem_iff P.L.toLinearMap volume volume s (measurableSet_singleton c).compl).2 (by simp [ae_iff])
  --> this : ∀ᵐ (x : E), ↑P.L x ∈ {c}ᶜ
  simpa [sub_eq_zero] using this
lemma fatou {u:ℝ→E →ℝ} {B:ℝ} (n:∀a x,0≤u a x) (i:∀a,0<a → Integrable (u a) ∧ ∫x,u a x≤B) (c:∀ᵐ x:E,ContinuousAt (fun a=>u a x) 0) : Integrable (u 0) ∧ ∫x,u 0 x≤B := by
  have j := fun k:ℕ=>i (1/(k+1)) (by positivity)
  --> j : ∀ (k : ℕ), Integrable (u (1 / (↑k + 1))) volume ∧ ∫ (x : E), u (1 / (↑k + 1)) x ≤ B
  have t := c.mono fun x h=>h.tendsto.comp (tendsto_one_div_add_atTop_nhds_zero_nat (𝕜:=ℝ))
  --> t : ∀ᵐ (x : E), Filter.Tendsto ((fun a => u a x) ∘ fun n => 1 / (↑n + 1)) Filter.atTop (nhds (u 0 x))
  have m : AEStronglyMeasurable (u 0) volume := aestronglyMeasurable_of_tendsto_ae _ (fun k=>(j k).1.1) t
  have l : ∫⁻x,ENNReal.ofReal (u 0 x)≤ENNReal.ofReal B := by
    rw [←lintegral_congr_ae (t.mono fun x h=>(ENNReal.tendsto_ofReal h).liminf_eq)]
    --> ⊢ ∫⁻ (a : E), Filter.liminf (fun a_1 => ENNReal.ofReal (((fun a_2 => u a_2 a) ∘ fun n => 1 / (↑n + 1)) a_1)) Filter.atTop ≤ ENNReal.ofReal B
    refine (lintegral_liminf_le' fun k=>(j k).1.1.aemeasurable.ennreal_ofReal).trans (Filter.liminf_le_of_frequently_le' (.of_forall fun k=>?_))
    --> k : ℕ  ⊢ ∫⁻ (a : E), ENNReal.ofReal (u (1 / (↑k + 1)) a) ≤ ENNReal.ofReal B
    rw [←ofReal_integral_eq_lintegral_ofReal (j k).1 (.of_forall (n _))]
    --> ⊢ ENNReal.ofReal (∫ (x : E), u (1 / (↑k + 1)) x) ≤ ENNReal.ofReal B
    exact ENNReal.ofReal_le_ofReal (j k).2
  have I : Integrable (u 0) := ⟨m,(hasFiniteIntegral_iff_ofReal (.of_forall (n _))).2 (l.trans_lt (by simp))⟩
  rw [←ofReal_integral_eq_lintegral_ofReal I (.of_forall (n _))] at l
  --> l : ENNReal.ofReal (∫ (x : E), u 0 x) ≤ ENNReal.ofReal B
  exact ⟨I,(ENNReal.ofReal_le_ofReal_iff ((integral_nonneg (n _)).trans (j 0).2)).1 l⟩
lemma Ts.lim (h:Ts f) (P:Fr E) (c) (n:ℕ) {B:ℝ} (b:∀a,0<a → ∀v,HI (fun x=>f x^2/S a (P.L x-c)^n) v → v≤B) : Integrable (fun x=>f x^2/‖P.L x-c‖^n) ∧ ∫x,f x^2/‖P.L x-c‖^n≤B := by
  have := fatou (u:=fun a x=>f x^2/S a (P.L x-c)^n) (B:=B) (by intros; unfold S; positivity) (fun a ha=>by
    --> a : ℝ;  ha : 0 < a
    --> ⊢ Integrable (fun x => f x ^ 2 / S a (P.L x - c) ^ n) volume ∧ ∫ (x : E), f x ^ 2 / S a (P.L x - c) ^ n ≤ B
    have i : Integrable fun x=>f x^2/S a (P.L x-c)^n := h.int ((h.s.continuous.pow 2).div (by unfold S; fun_prop) fun x=>(pow_pos (Sp ha _) _).ne') (by intro x a b; /-> ha : 0 < a✝;  x : E;  a : f x = 0;  b : fderiv ℝ f x = 0  ⊢ f x ^ 2 / S a✝ (P.L x - c) ^ n = 0 -/ simp [a])
    exact ⟨i,b a ha _ (hi i)⟩) ((P.ae c).mono fun x hx=>continuousAt_const.div (by unfold S; fun_prop) (by unfold S; /-> x : E;  hx : 0 < ‖P.L x - c‖  ⊢ √(‖P.L x - c‖ ^ 2 + 0 ^ 2) ^ n ≠ 0 -/ positivity))
  --> this : Integrable (fun x => f x ^ 2 / S 0 (P.L x - c) ^ n) volume ∧ ∫ (x : E), f x ^ 2 / S 0 (P.L x - c) ^ n ≤ B
  simpa [S] using this
lemma rinv (n:ℕ) : Rad (fun s=>(s^n)⁻¹) (fun s=> -(n*s^(n-1))/(s^n)^2) := fun s hs=>⟨(contDiffAt_id.pow n).inv (pow_pos hs n).ne',(hasDerivAt_pow n s).inv (by positivity)⟩
lemma Ts.hardy (h:Ts f) (P:Fr E) (c) : Integrable (fun x=>f x^2/‖P.L x-c‖^2) ∧ ∫x,f x^2/‖P.L x-c‖^2≤4*∫x,D P f x := by
  refine h.lim P c 2 fun a ha v hv=>?_
  --> a : ℝ;  ha : 0 < a;  v : ℝ;  hv : HI (fun x => f x ^ 2 / S a (P.L x - c) ^ 2) v
  --> ⊢ v ≤ 4 * ∫ (x : E), D P f x
  refine (hv.le (((h.d P).mul 4).add (((h.mul h.s).div (rinv 2) ha P c).mul 2)) fun x=>?_).trans (by simp)
  --> x : E
  --> ⊢ f x ^ 2 / S a (P.L x - c) ^ 2 ≤ 4 * D P f x + 2 * ((3 * (S a (P.L x - c) ^ 2)⁻¹ + -(↑2 * S a (P.L x - c) ^ (2 - 1)) / (S a (P.L x - c) ^ 2) ^ 2 / S a (P.L x - c) * ‖P.L x - c‖ ^ 2) * (f x * f x) + (S a (P.L x - c) ^ 2)⁻¹ * R P c (fun x => f x * f x) x)
  rw [Rsq h]
  --> ⊢ f x ^ 2 / S a (P.L x - c) ^ 2 ≤ 4 * D P f x + 2 * (… + (S a (P.L x - c) ^ 2)⁻¹ * (2 * f x * R P c f x))
  have p := Sp ha (P.L x-c)
  --> p : 0 < S a (P.L x - c)
  have e := eq_sub_of_add_eq (Ssq a (P.L x-c)).symm
  --> e : ‖P.L x - c‖ ^ 2 = S a (P.L x - c) ^ 2 - a ^ 2
  generalize S a _=s at p e ⊢
  --> s : ℝ;  p : 0 < s;  e : ‖P.L x - c‖ ^ 2 = s ^ 2 - a ^ 2
  --> ⊢ f x ^ 2 / s ^ 2 ≤ 4 * D P f x + 2 * ((3 * (s ^ 2)⁻¹ + -(↑2 * s ^ (2 - 1)) / (s ^ 2) ^ 2 / s * ‖P.L x - c‖ ^ 2) * (f x * f x) + (s ^ 2)⁻¹ * (2 * f x * R P c f x))
  have q := sos P c f x (f x/(2*s^2))
  --> q : 0 ≤ D P f x + 2 * (f x / (2 * s ^ 2)) * R P c f x + (f x / (2 * s ^ 2)) ^ 2 * ‖P.L x - c‖ ^ 2
  have w : 0≤f x^2*a^2/s^4 := by positivity
  rw [e] at q ⊢
  --> q : 0 ≤ D P f x + 2 * (f x / (2 * s ^ 2)) * R P c f x + (f x / (2 * s ^ 2)) ^ 2 * (s ^ 2 - a ^ 2)
  --> ⊢ f x ^ 2 / s ^ 2 ≤ 4 * D P f x + 2 * ((3 * (s ^ 2)⁻¹ + … * (s ^ 2 - a ^ 2)) * (f x * f x) + (s ^ 2)⁻¹ * (2 * f x * R P c f x))
  linear_combination (norm:=skip) 4*q+5*w
  --> ⊢ f x ^ 2 / s ^ 2 + (4 * (D P f x + 2 * (f x / (2 * s ^ 2)) * R P c f x + (f x / (2 * s ^ 2)) ^ 2 * (s ^ 2 - a ^ 2)) + 5 * (f x ^ 2 * a ^ 2 / s ^ 4)) - (… + (4 * 0 + 5 * 0)) ≤ 0
  apply le_of_eq; norm_num; field_simp; /-> ⊢ f x ^ 2 * s ^ 2 * 2 ^ 2 + (4 * (s ^ 2 * 2 ^ 2 * (s ^ 2 * D P f x + f x * R P c f x) + f x ^ 2 * (s ^ 2 - a ^ 2)) + f x ^ 2 * 2 ^ 2 * a ^ 2 * 5) - 2 ^ 2 * (s ^ 4 * 4 * D P f x + f x * 2 * (f x * (s ^ 2 * 3 + -(2 * (s ^ 2 - a ^ 2))) + s ^ 2 * 2 * R P c f x)) = s ^ 4 * 2 ^ 2 * 0 -/ ring
lemma Ts.hyd (h:Ts f) (P:Fr E) (c) (k:ℝ) (hk:0<k) : Integrable (fun x=>f x^2/‖P.L x-c‖) ∧ ∫x,f x^2/‖P.L x-c‖≤1/(2*k)*(∫x,D P f x)+k/2*∫x,f x^2 := by
  have := h.lim P c 1 (B:=1/(2*k)*(∫x,D P f x)+k/2*∫x,f x^2) fun a ha v hv=>by
    --> a : ℝ;  ha : 0 < a;  v : ℝ;  hv : HI (fun x => f x ^ 2 / S a (P.L x - c) ^ 1) v
    --> ⊢ v ≤ (1 / (2 * k) * ∫ (x : E), D P f x) + k / 2 * ∫ (x : E), f x ^ 2
    refine (hv.le ((((h.d P).mul (1/(2*k))).add (h.n.mul (k/2))).add (((h.mul h.s).div (rinv 1) ha P c).mul (1/2))) fun x=>?_).trans (by simp)
    --> x : E
    --> ⊢ f x ^ 2 / S a (P.L x - c) ^ 1 ≤ 1 / (2 * k) * D P f x + k / 2 * f x ^ 2 + 1 / 2 * ((3 * (S a (P.L x - c) ^ 1)⁻¹ + -(↑1 * S a (P.L x - c) ^ (1 - 1)) / (S a (P.L x - c) ^ 1) ^ 2 / S a (P.L x - c) * ‖P.L x - c‖ ^ 2) * (f x * f x) + (S a (P.L x - c) ^ 1)⁻¹ * R P c (fun x => f x * f x) x)
    rw [Rsq h]
    --> ⊢ f x ^ 2 / S a (P.L x - c) ^ 1 ≤ … + 1 / 2 * (… + (S a (P.L x - c) ^ 1)⁻¹ * (2 * f x * R P c f x))
    have p := Sp ha (P.L x-c)
    --> p : 0 < S a (P.L x - c)
    have e := eq_sub_of_add_eq (Ssq a (P.L x-c)).symm
    --> e : ‖P.L x - c‖ ^ 2 = S a (P.L x - c) ^ 2 - a ^ 2
    generalize S a _=s at p e ⊢
    --> s : ℝ;  p : 0 < s;  e : ‖P.L x - c‖ ^ 2 = s ^ 2 - a ^ 2
    --> ⊢ f x ^ 2 / s ^ 1 ≤ … + 1 / 2 * ((3 * (s ^ 1)⁻¹ + -(↑1 * s ^ (1 - 1)) / (s ^ 1) ^ 2 / s * ‖P.L x - c‖ ^ 2) * (f x * f x) + (s ^ 1)⁻¹ * (2 * f x * R P c f x))
    have q := sos P c f x (k*f x/s)
    --> q : 0 ≤ D P f x + 2 * (k * f x / s) * R P c f x + (k * f x / s) ^ 2 * ‖P.L x - c‖ ^ 2
    have w := add_nonneg (div_nonneg q (show 0≤2*k by positivity)) (show 0≤f x^2*a^2/2*(1/s^3+k/s^2) by positivity)
    --> w : 0 ≤ (D P f x + 2 * (k * f x / s) * R P c f x + (k * f x / s) ^ 2 * ‖P.L x - c‖ ^ 2) / (2 * k) + f x ^ 2 * a ^ 2 / 2 * (1 / s ^ 3 + k / s ^ 2)
    rw [e] at w ⊢
    --> w : 0 ≤ (… + (k * f x / s) ^ 2 * (s ^ 2 - a ^ 2)) / (2 * k) + …
    --> ⊢ f x ^ 2 / s ^ 1 ≤ … + 1 / 2 * ((3 * (s ^ 1)⁻¹ + … * (s ^ 2 - a ^ 2)) * (f x * f x) + (s ^ 1)⁻¹ * (2 * f x * R P c f x))
    linear_combination (norm:=skip) w
    --> ⊢ f x ^ 2 / s ^ 1 + ((D P f x + 2 * (k * f x / s) * R P c f x + (k * f x / s) ^ 2 * (s ^ 2 - a ^ 2)) / (2 * k) + f x ^ 2 * a ^ 2 / 2 * (1 / s ^ 3 + k / s ^ 2)) - (… + 0) ≤ 0
    apply le_of_eq; norm_num; field_simp; /-> ⊢ f x ^ 2 * s ^ 2 * 2 * k + (s * (s * (s * D P f x + f x * 2 * k * R P c f x) + f x ^ 2 * k ^ 2 * (s ^ 2 - a ^ 2)) + f x ^ 2 * k * a ^ 2 * (1 + s * k)) - (s ^ 3 * (D P f x + f x ^ 2 * k ^ 2) + f x * k * (f x * (s ^ 2 * 3 + -(s ^ 2 - a ^ 2)) + s ^ 2 * 2 * R P c f x)) = s ^ 3 * 2 * k * 0 -/ ring
  --> this : Integrable (fun x => f x ^ 2 / ‖P.L x - c‖ ^ 1) volume ∧ ∫ (x : E), f x ^ 2 / ‖P.L x - c‖ ^ 1 ≤ (1 / (2 * k) * ∫ (x : E), D P f x) + k / 2 * ∫ (x : E), f x ^ 2
  simpa only [pow_one] using this
lemma Ts.c (h:Ts f) (P:Fr E) (c) : HI (fun x=>f x^2/‖P.L x-c‖) (∫x,f x^2/‖P.L x-c‖) := hi (h.hyd P c 1 one_pos).1
lemma Ts.wt (h:Ts f) {M:E →ℝ} (m:Continuous M) (i:Integrable g) (z:∀x,f x=0 → fderiv ℝ f x=0 → g x=0) : Integrable fun x=>M x*g x :=
  (i.integrableOn.continuousOn_mul m.continuousOn h.k).integrable_of_forall_notMem_eq_zero fun x hx=>by
    --> ⊢ M x * g x = 0
    simp [z x (image_eq_zero_of_notMem_tsupport hx) (fderiv_of_notMem_tsupport ℝ hx)]
end
def P1 : Fr Space := ⟨.id ℝ _,fun k=>EuclideanSpace.single k 1,fun _=>rfl⟩
@[simp] lemma P1L (x) : P1.L x=x := rfl
def gl (n:ℕ) (b c s:ℝ) := ((b-s)/c)⁻¹^n*expNegInvGlue ((b-s)/c)
lemma rgl (n b c) : Rad (gl n b c) (fun s=>(n*gl (n+1) b c s-gl (n+2) b c s)/c) := by
  intro s _
  --> s : ℝ;  a✝ : 0 < s  ⊢ ContDiffAt ℝ oo (gl n b c) s ∧ HasDerivAt (gl n b c) ((fun s => …) s) s
  constructor
  --> ⊢ ContDiffAt ℝ oo (gl n b c) s
  · have := (expNegInvGlue.contDiff_polynomial_eval_inv_mul (n:=⊤) (Polynomial.X^n)).comp (show ContDiff ℝ oo (fun s:ℝ=>(b-s)/c) by fun_prop)
    --> this : ContDiff ℝ (↑⊤) ((fun x => Polynomial.eval x⁻¹ (Polynomial.X ^ n) * expNegInvGlue x) ∘ fun s => (b - s) / c)
    simp only [Polynomial.eval_pow,Polynomial.eval_X] at this
    --> this : ContDiff ℝ (↑⊤) ((fun x => x⁻¹ ^ n * expNegInvGlue x) ∘ fun s => (b - s) / c)
    exact this.contDiffAt
  --> ⊢ HasDerivAt (gl n b c) ((fun s => (↑n * gl (n + 1) b c s - gl (n + 2) b c s) / c) s) s
  have := (expNegInvGlue.hasDerivAt_polynomial_eval_inv_mul (Polynomial.X^n) _).comp s (((hasDerivAt_id' s).const_sub b).div_const c)
  --> this : HasDerivAt ((fun x => Polynomial.eval x⁻¹ (Polynomial.X ^ n) * expNegInvGlue x) ∘ fun x => (b - x) / c) (Polynomial.eval ((b - s) / c)⁻¹ (Polynomial.X ^ 2 * (Polynomial.X ^ n - Polynomial.derivative (Polynomial.X ^ n))) * expNegInvGlue ((b - s) / c) * (-1 / c)) s
  simp only [Polynomial.eval_pow,Polynomial.eval_X] at this
  --> this : HasDerivAt ((fun x => x⁻¹ ^ n * expNegInvGlue x) ∘ fun x => (b - x) / c) … s
  refine this.congr_deriv ?_
  --> ⊢ Polynomial.eval ((b - s) / c)⁻¹ (Polynomial.X ^ 2 * (Polynomial.X ^ n - Polynomial.derivative (Polynomial.X ^ n))) * expNegInvGlue ((b - s) / c) * (-1 / c) = … s
  unfold gl

  --> ⊢ … = (fun s => (↑n * (((b - s) / c)⁻¹ ^ (n + 1) * expNegInvGlue ((b - s) / c)) - ((b - s) / c)⁻¹ ^ (n + 2) * expNegInvGlue ((b - s) / c)) / c) s
  rw [Polynomial.derivative_X_pow]
  --> ⊢ Polynomial.eval ((b - s) / c)⁻¹ (Polynomial.X ^ 2 * (Polynomial.X ^ n - Polynomial.C ↑n * Polynomial.X ^ (n - 1))) * expNegInvGlue ((b - s) / c) * (-1 / c) = …
  cases n <;> simp <;> ring
lemma orb (o : Space) (a b c α Z J:ℝ) (ha:0<a) (hb:a<b) (hc:0<c)
    (H:∀r s p:ℝ,0<r → a≤ s → s<b → s^2=r^2+a^2 → p=c/(b-s)^2 → α*(p*(2+a^2/s^2)/s-p^2*(1-2*(b-s)/c)*(1-a^2/s^2))-Z/r≤J) :
    ∃g : Space →ℝ,Ts g ∧ 0<∫x,g x^2 ∧ (∀x,b≤‖x-o‖ → g x=0) ∧ α*(∫x,D P1 g x)-Z*(∫x,g x^2/‖x-o‖)≤J*∫x,g x^2 := by
  let g := fun x=>gl 0 b c (S a (P1.L x-o))
  have z0 : ∀s,b≤ s → expNegInvGlue ((b-s)/c)=0 := fun s h=>expNegInvGlue.zero_of_nonpos (div_nonpos_of_nonpos_of_nonneg (by linarith) hc.le)
  have z : ∀x,b≤‖x-o‖ → g x=0 := fun x h=>by simp [g,gl,z0 _ (h.trans (Sr a _))]
  have t : Ts g := ⟨(rgl 0 b c).sm ha P1 o,HasCompactSupport.intro (isCompact_closedBall o b) fun x h=>z x (le_of_lt (by simpa [dist_eq_norm] using h))⟩
  refine ⟨g,t,?_,z,?_⟩
  --> ⊢ 0 < ∫ (x : Space), g x ^ 2
  · refine integral_pos_of_integrable_nonneg_nonzero (x:=o) (t.s.continuous.pow 2) t.n.i (fun x=>sq_nonneg _) ?_
    --> ⊢ g o ^ 2 ≠ 0
    simpa [g,gl,S,ha.le] using div_pos (sub_pos.2 hb) hc
  --> ⊢ (α * ∫ (x : Space), D P1 g x) - Z * ∫ (x : Space), g x ^ 2 / ‖x - o‖ ≤ J * ∫ (x : Space), g x ^ 2
  have r : Rad (fun s=>gl 2 b c s/s) (fun s=>((((2:ℕ)*gl 3 b c s-gl 4 b c s)/c)*s-gl 2 b c s*1)/s^2) := fun s hs=>⟨(rgl 2 b c s hs).1.div contDiffAt_id hs.ne',(rgl 2 b c s hs).2.div (hasDerivAt_id' s) hs.ne'⟩
  have k := (((t.d P1).mul α).sub ((t.c P1 o).mul Z)).add ((t.div r ha P1 o).mul (α/c))
  have := integral_mono_ae k.i (t.n.mul J).i ((P1.ae o).mono fun x hx=>by
    --> x : Space;  hx : 0 < ‖P1.L x - o‖
    --> ⊢ (fun x => α * D P1 g x - Z * (g x ^ 2 / ‖P1.L x - o‖) + α / c * ((3 * (gl 2 b c (S a (P1.L x - o)) / S a (P1.L x - o)) + ((↑2 * gl 3 b c (S a (P1.L x - o)) - gl 4 b c (S a (P1.L x - o))) / c * S a (P1.L x - o) - gl 2 b c (S a (P1.L x - o)) * 1) / S a (P1.L x - o) ^ 2 / S a (P1.L x - o) * ‖P1.L x - o‖ ^ 2) * g x + gl 2 b c (S a (P1.L x - o)) / S a (P1.L x - o) * R P1 o g x)) x ≤ (fun x => J * g x ^ 2) x
    have e1 : D P1 g x=(gl 2 b c (S a (x-o))/c/S a (x-o))^2*‖x-o‖^2 := by
      simp only [D,g,(rgl 0 b c).d ha,nsq,Fin.sum_univ_three]; simp; /-> ⊢ (-gl 2 b c (S a (x - o)) / c / S a (x - o) * (x.ofLp 0 - o.ofLp 0)) ^ 2 + (-gl 2 b c (S a (x - o)) / c / S a (x - o) * (x.ofLp 1 - o.ofLp 1)) ^ 2 + (-gl 2 b c (S a (x - o)) / c / S a (x - o) * (x.ofLp 2 - o.ofLp 2)) ^ 2 = … * ((x.ofLp 0 - o.ofLp 0) ^ 2 + (x.ofLp 1 - o.ofLp 1) ^ 2 + (x.ofLp 2 - o.ofLp 2) ^ 2) -/ ring
    have e2 : R P1 o g x= -(gl 2 b c (S a (x-o))/c/S a (x-o))*‖x-o‖^2 := by
      simp only [R,g,(rgl 0 b c).d ha,nsq,Fin.sum_univ_three]; simp; /-> ⊢ (x.ofLp 0 - o.ofLp 0) * (-gl 2 b c (S a (x - o)) / c / S a (x - o) * (x.ofLp 0 - o.ofLp 0)) + (x.ofLp 1 - o.ofLp 1) * (-gl 2 b c (S a (x - o)) / c / S a (x - o) * (x.ofLp 1 - o.ofLp 1)) + (x.ofLp 2 - o.ofLp 2) * (-gl 2 b c (S a (x - o)) / c / S a (x - o) * (x.ofLp 2 - o.ofLp 2)) = -(gl 2 b c (S a (x - o)) / c / S a (x - o) * ((x.ofLp 0 - o.ofLp 0) ^ 2 + (x.ofLp 1 - o.ofLp 1) ^ 2 + (x.ofLp 2 - o.ofLp 2) ^ 2)) -/ ring
    simp only [e1,e2]
    --> ⊢ α * ((gl 2 b c (S a (x - o)) / c / S a (x - o)) ^ 2 * ‖x - o‖ ^ 2) - Z * (g x ^ 2 / ‖P1.L x - o‖) + α / c * (… + … * (-(gl 2 b c (S a (x - o)) / c / S a (x - o)) * ‖x - o‖ ^ 2)) ≤ J * g x ^ 2
    simp only [g,P1L] at hx ⊢
    --> hx : 0 < ‖x - o‖
    --> ⊢ … - Z * (gl 0 b c (S a (x - o)) ^ 2 / ‖x - o‖) + α / c * ((3 * (gl 2 b c (S a (x - o)) / S a (x - o)) + ((↑2 * gl 3 b c (S a (x - o)) - gl 4 b c (S a (x - o))) / c * S a (x - o) - gl 2 b c (S a (x - o)) * 1) / S a (x - o) ^ 2 / S a (x - o) * ‖x - o‖ ^ 2) * gl 0 b c (S a (x - o)) + gl 2 b c (S a (x - o)) / S a (x - o) * …) ≤ J * gl 0 b c (S a (x - o)) ^ 2
    rcases le_or_gt b (S a (x-o)) with l|l
    --> l : b ≤ S a (x - o)
    · simp [gl,z0 _ l]
    --> l : S a (x - o) < b
    have q := mul_le_mul_of_nonneg_right (H _ _ _ hx (Sa a _) l (Ssq _ _) rfl) (sq_nonneg (gl 0 b c (S a (x-o))))
    --> q : (α * (c / (b - S a (x - o)) ^ 2 * (2 + a ^ 2 / S a (x - o) ^ 2) / S a (x - o) - (c / (b - S a (x - o)) ^ 2) ^ 2 * (1 - 2 * (b - S a (x - o)) / c) * (1 - a ^ 2 / S a (x - o) ^ 2)) - Z / ‖x - o‖) * gl 0 b c (S a (x - o)) ^ 2 ≤ J * gl 0 b c (S a (x - o)) ^ 2
    refine le_trans (le_of_eq ?_) q
    --> ⊢ … = (α * (c / (b - S a (x - o)) ^ 2 * (2 + a ^ 2 / S a (x - o) ^ 2) / S a (x - o) - (c / (b - S a (x - o)) ^ 2) ^ 2 * (1 - 2 * (b - S a (x - o)) / c) * (1 - a ^ 2 / S a (x - o) ^ 2)) - Z / ‖x - o‖) * gl 0 b c (S a (x - o)) ^ 2
    rw [eq_sub_of_add_eq (Ssq a (x-o)).symm]
    --> ⊢ α * (… * (S a (x - o) ^ 2 - a ^ 2)) - … + α / c * ((… + … * (S a (x - o) ^ 2 - a ^ 2)) * gl 0 b c (S a (x - o)) + … * (… * (S a (x - o) ^ 2 - a ^ 2))) = …
    have := Sp ha (x-o)
    --> this : 0 < S a (x - o)
    have := sub_pos.2 l
    --> this : 0 < b - S a (x - o)
    unfold gl
    generalize b-S a (x-o)=d at *
    --> d : ℝ
    --> q : (α * (c / d ^ 2 * (2 + a ^ 2 / S a (x - o) ^ 2) / S a (x - o) - (c / d ^ 2) ^ 2 * (1 - 2 * d / c) * (1 - a ^ 2 / S a (x - o) ^ 2)) - Z / ‖x - o‖) * gl 0 b c (S a (x - o)) ^ 2 ≤ J * gl 0 b c (S a (x - o)) ^ 2
    --> this : 0 < d  ⊢ (long)
    push_cast; field_simp; ring)
  --> this : ∫ (x : Space), α * D P1 g x - Z * (g x ^ 2 / ‖P1.L x - o‖) + α / c * ((3 * (gl 2 b c (S a (P1.L x - o)) / S a (P1.L x - o)) + ((↑2 * gl 3 b c (S a (P1.L x - o)) - gl 4 b c (S a (P1.L x - o))) / c * S a (P1.L x - o) - gl 2 b c (S a (P1.L x - o)) * 1) / S a (P1.L x - o) ^ 2 / S a (P1.L x - o) * ‖P1.L x - o‖ ^ 2) * g x + gl 2 b c (S a (P1.L x - o)) / S a (P1.L x - o) * R P1 o g x) ≤ ∫ (x : Space), J * g x ^ 2
  rw [k.e,(t.n.mul J).e] at this
  --> this : ((α * ∫ (x : Space), D P1 g x) - Z * ∫ (x : Space), g x ^ 2 / ‖P1.L x - o‖) + α / c * 0 ≤ J * ∫ (x : Space), g x ^ 2
  simpa using this
lemma orbD (o : Space) : ∃g : Space →ℝ,Ts g ∧ 0<∫x,g x^2 ∧ (∀x,1000≤‖x-o‖ → g x=0) ∧ 7/12*(∫x,D P1 g x)-14*(∫x,g x^2/‖x-o‖)≤(-82)*∫x,g x^2 := by
  refine orb o (1/10000) 1000 11900000 _ _ _ (by norm_num) (by norm_num) (by norm_num) fun r s p hr h1 h2 e hp=>?_
  --> r s p : ℝ;  hr : 0 < r;  h1 : 1 / 10000 ≤ s;  h2 : s < 1000;  e : s ^ 2 = r ^ 2 + (1 / 10000) ^ 2
  --> hp : p = 11900000 / (1000 - s) ^ 2
  --> ⊢ 7 / 12 * (p * (2 + (1 / 10000) ^ 2 / s ^ 2) / s - p ^ 2 * (1 - 2 * (1000 - s) / 11900000) * (1 - (1 / 10000) ^ 2 / s ^ 2)) - 14 / r ≤ -82
  have s0 : 0<s := by linarith
  have d0 := sub_pos.2 h2
  --> d0 : 0 < 1000 - s
  have p0 : 119/10≤p := by rw [hp,le_div_iff₀ (by positivity)]; /-> ⊢ 119 / 10 * (1000 - s) ^ 2 ≤ 11900000 -/ nlinarith
  generalize ht : (1/10000:ℝ)^2/s^2=t
  --> t : ℝ;  ht : (1 / 10000) ^ 2 / s ^ 2 = t
  --> ⊢ 7 / 12 * (p * (2 + t) / s - p ^ 2 * (1 - 2 * (1000 - s) / 11900000) * (1 - t)) - 14 / r ≤ -82
  have t0 : 0≤t := by rw [←ht]; /-> ⊢ 0 ≤ (1 / 10000) ^ 2 / s ^ 2 -/ positivity
  rw [div_eq_iff (by positivity)] at ht
  --> ht : (1 / 10000) ^ 2 = t * s ^ 2
  have ts : t*s≤1/10000 := by by_contra! h; /-> h : 1 / 10000 < t * s  ⊢ False -/ nlinarith
  have t1 : t≤1 := by nlinarith
  have k : 7*((2+t)/s)≤14/r := by
    rw [←mul_div_assoc,div_le_div_iff₀ s0 hr]
    --> ⊢ 7 * (2 + t) * r ≤ 14 * s
    apply le_of_sq_le_sq _ (by positivity)
    --> ⊢ (7 * (2 + t) * r) ^ 2 ≤ (14 * s) ^ 2
    rw [mul_pow,show r^2=s^2*(1-t) by linarith]
    --> ⊢ (7 * (2 + t)) ^ 2 * (s ^ 2 * (1 - t)) ≤ (14 * s) ^ 2
    have : 0≤ s^2*(3*t^2+t^3) := by positivity
    linarith
  have m : p^2*(9998/10000)*(1-t)≤p^2*(1-2*(1000-s)/11900000)*(1-t) := by gcongr <;> linarith
  rw [mul_div_assoc p]
  --> ⊢ 7 / 12 * (p * ((2 + t) / s) - p ^ 2 * (1 - 2 * (1000 - s) / 11900000) * (1 - t)) - 14 / r ≤ -82
  have w0 : 0≤(2+t)/s := by positivity
  have pp : 14161/100≤p^2 := by nlinarith
  rcases le_total s 1 with l|l
  --> l : s ≤ 1
  · have p1 : p≤1193/100 := by rw [hp,div_le_iff₀ (by positivity)]; /-> ⊢ 11900000 ≤ 1193 / 100 * (1000 - s) ^ 2 -/ nlinarith only [l]
    have w : 20000*t≤(2+t)/s := by rw [le_div_iff₀ s0]; /-> ⊢ 20000 * t * s ≤ 2 + t -/ linarith
    linarith [mul_le_mul_of_nonneg_right p1 w0,mul_le_mul_of_nonneg_right pp (sub_nonneg.2 t1)]
  --> l : 1 ≤ s
  · have t2 : t≤1/10000 := by nlinarith only [l,ts,t0]
    have w : (2+t)/s≤3 := by rw [div_le_iff₀ s0]; /-> ⊢ 2 + t ≤ 3 * s -/ linarith
    linarith [mul_le_mul_of_nonneg_right w (sub_nonneg.2 p0),mul_le_mul_of_nonneg_right t2 (sq_nonneg p),sq_nonneg (p-119/10)]
lemma orbU (o : Space) : ∃g : Space →ℝ,Ts g ∧ 0<∫x,g x^2 ∧ (∀x,2000000≤‖x-o‖ → g x=0) ∧ 201/2*(∫x,D P1 g x)-0*(∫x,g x^2/‖x-o‖)≤(1/100)*∫x,g x^2 := by
  refine orb o 1000000 2000000 4000000 _ _ _ (by norm_num) (by norm_num) (by norm_num) fun r s p hr h1 h2 e hp=>?_
  --> r s p : ℝ;  hr : 0 < r;  h1 : 1000000 ≤ s;  h2 : s < 2000000;  e : s ^ 2 = r ^ 2 + 1000000 ^ 2
  --> hp : p = 4000000 / (2000000 - s) ^ 2
  --> ⊢ 201 / 2 * (p * (2 + 1000000 ^ 2 / s ^ 2) / s - p ^ 2 * (1 - 2 * (2000000 - s) / 4000000) * (1 - 1000000 ^ 2 / s ^ 2)) - 0 / r ≤ 1 / 100
  have s0 : 0<s := by linarith
  have d0 := sub_pos.2 h2
  --> d0 : 0 < 2000000 - s
  have p0 : 0≤p := by rw [hp]; /-> ⊢ 0 ≤ 4000000 / (2000000 - s) ^ 2 -/ positivity
  generalize ht : (1000000:ℝ)^2/s^2=t
  --> t : ℝ;  ht : 1000000 ^ 2 / s ^ 2 = t
  --> ⊢ 201 / 2 * (p * (2 + t) / s - p ^ 2 * (1 - 2 * (2000000 - s) / 4000000) * (1 - t)) - 0 / r ≤ 1 / 100
  have t1 : t≤1 := by rw [←ht,div_le_iff₀ (by positivity)]; /-> ⊢ 1000000 ^ 2 ≤ 1 * s ^ 2 -/ nlinarith
  have m : p^2*(1/2)*(1-t)≤p^2*(1-2*(2000000-s)/4000000)*(1-t) := by gcongr <;> linarith
  have w : p*(2+t)/s≤p*3/1000000 := by gcongr; /-> ⊢ 2 + t ≤ 3 -/ linarith
  rw [zero_div]
  --> ⊢ 201 / 2 * (p * (2 + t) / s - p ^ 2 * (1 - 2 * (2000000 - s) / 4000000) * (1 - t)) - 0 ≤ 1 / 100
  rcases le_total s 1500000 with l|l
  --> l : s ≤ 1500000
  · have p1 : p≤1 := by rw [hp,div_le_iff₀ (by positivity)]; /-> ⊢ 4000000 ≤ 1 * (2000000 - s) ^ 2 -/ nlinarith only [l]
    linarith [mul_nonneg (sq_nonneg p) (sub_nonneg.2 t1)]
  --> l : 1500000 ≤ s
  · have t2 : t≤1/2 := by rw [←ht,div_le_iff₀ (by positivity)]; /-> ⊢ 1000000 ^ 2 ≤ 1 / 2 * s ^ 2 -/ nlinarith only [l]
    linarith [mul_le_mul_of_nonneg_right t2 (sq_nonneg p),sq_nonneg (p-1/1000)]
def ev : List ℚ → ℝ → ℝ
  | [],_ => 0
  | c::l,s => c+s*ev l s
def ad : List ℚ → List ℚ → List ℚ
  | [],m => m
  | c::l,[] => c::l
  | c::l,d::m => (c+d)::ad l m
lemma ead (l m t) : ev (ad l m) t=ev l t+ev m t := by
  induction l generalizing m with
  | nil => simp [ad,ev]
  | cons c l ih => cases m <;> simp [ad,ev,ih]; ring
def sc (a:ℚ) (l:List ℚ) := l.map (a*·)
lemma esc (a l t) : ev (sc a l) t=a*ev l t := by
  unfold sc
  induction l with
  | nil => simp [ev]
  | cons c l ih => simp [ev,ih]; ring
def pw (d:ℚ) : ℕ → List ℚ
  | 0 => [1]
  | n+1 => ad (pw d n) (0::sc d (pw d n))
lemma epw (d n t) : ev (pw d n) t=(1+d*t)^n := by
  induction n with
  --> ⊢ ev (pw d 0) t = (1 + ↑d * t) ^ 0
  | zero => simp [pw,ev]
  --> ih : ev (pw d n) t = (1 + ↑d * t) ^ n  ⊢ ev (pw d (n + 1)) t = (1 + ↑d * t) ^ (n + 1)
  | succ n ih => simp [pw,ev,ead,esc,ih]; /-> ⊢ (1 + ↑d * t) ^ n + t * (↑d * (1 + ↑d * t) ^ n) = (1 + ↑d * t) ^ (n + 1) -/ ring
def mob (a b d:ℚ) : List ℚ → List ℚ
  | [] => []
  | c::l => ad (sc c (pw d (l.length+1))) (ad (sc a (mob a b d l)) (0::sc b (mob a b d l)))
lemma emob (a b d:ℚ) (l) (s t:ℝ) (h:a+b*t=s*(1+d*t)) : ev (mob a b d l) t=(1+d*t)^l.length*ev l s := by
  induction l with
  --> ⊢ ev (mob a b d []) t = (1 + ↑d * t) ^ [].length * ev [] s
  | nil => simp [mob,ev]
  | cons c l ih =>
    --> c : ℚ;  ih : ev (mob a b d l) t = (1 + ↑d * t) ^ l.length * ev l s
    --> ⊢ ev (mob a b d (c :: l)) t = (1 + ↑d * t) ^ (c :: l).length * ev (c :: l) s
    simp only [mob,ead,esc,epw,ev,ih,List.length_cons,Rat.cast_zero]
    --> ⊢ ↑c * (1 + ↑d * t) ^ (l.length + 1) + (↑a * ((1 + ↑d * t) ^ l.length * ev l s) + (0 + t * (↑b * ((1 + ↑d * t) ^ l.length * ev l s)))) = (1 + ↑d * t) ^ (l.length + 1) * (↑c + s * ev l s)
    generalize 1+d*t=w at *
    --> w : ℝ;  h : ↑a + ↑b * t = s * w;  ih : ev (mob a b d l) t = w ^ l.length * ev l s
    --> ⊢ ↑c * w ^ (l.length + 1) + (↑a * (w ^ l.length * ev l s) + (0 + t * (↑b * (w ^ l.length * ev l s)))) = w ^ (l.length + 1) * (↑c + s * ev l s)
    linear_combination w^l.length*ev l s*h
lemma evn (l:List ℚ) (h:∀c∈l,0≤c) (t:ℝ) (ht:0≤t) : 0≤ev l t := by
  induction l with
  --> h : ∀ c ∈ [], 0 ≤ c  ⊢ 0 ≤ ev [] t
  | nil => simp [ev]
  | cons c l ih =>
    --> c : ℚ;  ih : (∀ c ∈ l, 0 ≤ c) → 0 ≤ ev l t;  h : ∀ c_1 ∈ c :: l, 0 ≤ c_1  ⊢ 0 ≤ ev (c :: l) t
    have := h c (by simp)
    --> this : 0 ≤ c
    have := ih fun c hc => h c (by simp [hc])
    --> this : 0 ≤ ev l t
    unfold ev; /-> ⊢ 0 ≤ ↑c + t * ev l t -/ positivity
lemma tailP (l) (a:ℚ) (s:ℝ) (h:a≤ s) (k:∀c∈mob a 1 0 l,0≤c) : 0≤ev l s := by
  simpa [emob a 1 0 l s (s-a) (by simp)] using evn _ k _ (sub_nonneg.2 h)
lemma midP (l) (a b:ℚ) (s:ℝ) (h:a≤ s) (h2:s < b) (k:∀c∈mob a b 1 l,0≤c) : 0≤ev l s := by
  have p := sub_nonneg.2 h
  --> p : 0 ≤ s - ↑a
  have q := sub_pos.2 h2
  --> q : 0 < ↑b - s
  have := evn _ k _ (div_nonneg p q.le)
  --> this : 0 ≤ ev (mob a b 1 l) ((s - ↑a) / (↑b - s))
  rw [emob a b 1 l s _ (by push_cast; field_simp; ring)] at this
  --> this : 0 ≤ (1 + ↑1 * ((s - ↑a) / (↑b - s))) ^ l.length * ev l s
  exact nonneg_of_mul_nonneg_right this (by positivity)
def FU (s:ℝ) : ℝ := ((100020001/100000000:ℝ)+s*((17109014671/12500000:ℝ)+s*((31384636318/78125:ℝ)+s*((77950566744848/78125:ℝ)+s*((-257492180… (a table of numbers)
def GU (s:ℝ) : ℝ := ((-100020001/100000000:ℝ)+s*((-14702940147/12500000:ℝ)+s*((-88378466379/78125:ℝ)+s*((122507880447344/78125:ℝ)+s*((-11653… (a table of numbers)
def yU (s:ℝ) : ℝ := ((100020001/100000000:ℝ)+s*((30820602239/25000000:ℝ)+s*((2276399396411/3125000:ℝ)+s*((4349516285128/15625:ℝ)+s*((2918532… (a table of numbers)
def zU (s:ℝ) : ℝ := ((-300060003/100000000:ℝ)+s*((-47623962407/12500000:ℝ)+s*((-723851635689/312500:ℝ)+s*((-350565507047294/390625:ℝ)+s*((-9… (a table of numbers)
lemma dFU : Rad FU GU := by
  intro s hs
  --> s : ℝ;  hs : 0 < s  ⊢ ContDiffAt ℝ oo FU s ∧ HasDerivAt FU (GU s) s
  have i := hasDerivAt_id' s
  --> i : HasDerivAt (fun x => x) 1 s
  constructor
  --> ⊢ ContDiffAt ℝ oo FU s
  · unfold FU
    refine ContDiffAt.div ?_ (by fun_prop) (by positivity)
    repeat (refine ContDiffAt.add contDiffAt_const (ContDiffAt.mul contDiffAt_id ?_))
    --> ⊢ ContDiffAt ℝ oo (fun s => 0) s
    exact contDiffAt_const
  --> ⊢ HasDerivAt FU (GU s) s
  refine (((i.fun_mul ((i.fun_mul ((i.fun_mul ((i.fun_mul ((i.fun_mul ((i.fun_mul ((i.fun_mul ((i.fun_mul ((i.fun_mul ((i.fun_mul ((i.fun_mul ((i.fun_mul ((i.fun_mul ((i.fun_mul ((i.fun_mul ((i.fun_mul ((i.fun_mul ((i.fun_mul (hasDerivAt_const s (0:ℝ))).const_add (99863107381132118299488248016008118272/390625:ℝ))).const_add (-11430496461886836238904492755215450112/390625:ℝ))).const_add (-15269688607054708948896628592798072832/390625:ℝ))).const_add (4240488110226697446379323305714778112/390625:ℝ))).const_add (-314127525083366761790676199238795264/390625:ℝ))).const_add (11852482652033318015806305409695744/390625:ℝ))).const_add (-204508794932003816022211030941696/390625:ℝ))).const_add (600461904449412906615018881024/390625:ℝ))).const_add (46646315452860188181887188992/390625:ℝ))).const_add (-184299020313941106297536512/78125:ℝ))).const_add (1787908634816165979815936/78125:ℝ))).const_add (-47349996868170720632832/390625:ℝ))).const_add (159360617891766505984/390625:ℝ))).const_add (-257492180632665664/390625:ℝ))).const_add (77950566744848/78125:ℝ))).const_add (31384636318/78125:ℝ))).const_add (17109014671/12500000:ℝ))).const_add (100020001/100000000:ℝ)).fun_div ((i.fun_pow 1).fun_mul (((i.const_mul 56).const_add 1).fun_pow 20)) (by positivity)).congr_deriv ?_
  unfold GU
  have hw : 0<1+56*s := by positivity
  generalize e : 1+56*s=w at *
  --> w : ℝ;  e : 1 + 56 * s = w;  hw : 0 < w  ⊢ (long)
  simp only [Nat.reduceSub]
  field_simp
  subst e
  --> hw : 0 < 1 + 56 * s  ⊢ (long)
  ring
lemma dyU : Rad yU zU := by
  intro s hs
  --> s : ℝ;  hs : 0 < s  ⊢ ContDiffAt ℝ oo yU s ∧ HasDerivAt yU (zU s) s
  have i := hasDerivAt_id' s
  --> i : HasDerivAt (fun x => x) 1 s
  constructor
  --> ⊢ ContDiffAt ℝ oo yU s
  · unfold yU
    refine ContDiffAt.div ?_ (by fun_prop) (by positivity)
    repeat (refine ContDiffAt.add contDiffAt_const (ContDiffAt.mul contDiffAt_id ?_))
    --> ⊢ ContDiffAt ℝ oo (fun s => 0) s
    exact contDiffAt_const
  --> ⊢ HasDerivAt yU (zU s) s
  refine (((i.fun_mul ((i.fun_mul ((i.fun_mul ((i.fun_mul ((i.fun_mul ((i.fun_mul ((i.fun_mul ((i.fun_mul ((i.fun_mul ((i.fun_mul ((i.fun_mul ((i.fun_mul ((i.fun_mul ((i.fun_mul ((i.fun_mul ((i.fun_mul ((i.fun_mul ((i.fun_mul ((i.fun_mul ((i.fun_mul (hasDerivAt_const s (0:ℝ))).const_add (-970847204952421956654325652917324815007744/390625:ℝ))).const_add (80313550966399233462834780477824669057024/78125:ℝ))).const_add (28452807016442843095545662704276698300416/390625:ℝ))).const_add (-4254578107897591615165353536414529093632/390625:ℝ))).const_add (22594249283586192447775800786610552832/15625:ℝ))).const_add (-37636605363982542041351073783781261312/390625:ℝ))).const_add (1655543144701330281970681580504481792/390625:ℝ))).const_add (-43407499937802405838052755532414976/390625:ℝ))).const_add (148551365990667346732616167456768/78125:ℝ))).const_add (-7738420084911013961566208917504/390625:ℝ))).const_add (2116924131239274071777083392/15625:ℝ))).const_add (-185229650514232449933115392/390625:ℝ))).const_add (103022694354955920900096/78125:ℝ))).const_add (818271150131906766848/390625:ℝ))).const_add (5571160448340657408/390625:ℝ))).const_add (29185327109346688/390625:ℝ))).const_add (4349516285128/15625:ℝ))).const_add (2276399396411/3125000:ℝ))).const_add (30820602239/25000000:ℝ))).const_add (100020001/100000000:ℝ)).fun_div ((i.fun_pow 3).fun_mul (((i.const_mul 56).const_add 1).fun_pow 21)) (by positivity)).congr_deriv ?_
  unfold zU
  have hw : 0<1+56*s := by positivity
  generalize e : 1+56*s=w at *
  --> w : ℝ;  e : 1 + 56 * s = w;  hw : 0 < w  ⊢ (long)
  simp only [Nat.reduceSub]
  field_simp
  subst e
  --> hw : 0 < 1 + 56 * s  ⊢ (long)
  ring
lemma pU (s:ℝ) (hs:0<s)  : 0 ≤ FU s-1/(10^8*s*(1+56*s)^3) := by
  have key : 0 ≤ ((5001/5000:ℝ)+s*((2138626819/1562500:ℝ)+s*((156923179924/390625:ℝ)+s*((77950566651552/78125:ℝ)+s*((-257492180724095744/390625:ℝ)+s*((159360617878454286336/390625:ℝ)+s*((-47349996869661689233408/390625:ℝ)+s*((8939543173949624662228992/390625:ℝ)+s*((-184299020315777979613446144/78125:ℝ)+s*((46646315452345863653432492032/390625:ℝ)+s*((600461904426371167740248457216/390625:ℝ)+s*((-204508794932824939807566486044672/390625:ℝ)+s*((11852482652010326549816352666812416/390625:ℝ)+s*((-314127525083861962596613642931666944/390625:ℝ)+s*((4240488110218774233484324206628831232/390625:ℝ)+s*((-15269688607143448933320618502560677888/390625:ℝ)+s*((-11430496462508016129872422123553685504/390625:ℝ)+s*((99863107379085878658652715979129225216/390625:ℝ)+s*(0:ℝ):ℝ):ℝ):ℝ):ℝ):ℝ):ℝ):ℝ):ℝ):ℝ):ℝ):ℝ):ℝ):ℝ):ℝ):ℝ):ℝ):ℝ):ℝ) := by
    let l : List ℚ := [(5001/5000:ℚ),(2138626819/1562500:ℚ),(156923179924/390625:ℚ),(77950566651552/78125:ℚ),(-257492180724095744/390625:ℚ),(159360617878454286336/390625:ℚ),(-47349996869661689233408/390625:ℚ),(8939543173949624662228992/390625:ℚ),(-184299020315777979613446144/78125:ℚ),(46646315452345863653432492032/390625:ℚ),(600461904426371167740248457216/390625:ℚ),(-204508794932824939807566486044672/390625:ℚ),(11852482652010326549816352666812416/390625:ℚ),(-314127525083861962596613642931666944/390625:ℚ),(4240488110218774233484324206628831232/390625:ℚ),(-15269688607143448933320618502560677888/390625:ℚ),(-11430496462508016129872422123553685504/390625:ℚ),(99863107379085878658652715979129225216/390625:ℚ)]
    suffices k : 0 ≤ ev l s by
      --> k : 0 ≤ ev l s
      simp only [l,ev] at k; push_cast at k; exact k
    have h : ((0:ℚ):ℝ) ≤ s := by push_cast; /-> ⊢ 0 ≤ s -/ linarith
    rcases lt_or_ge s ((1/64:ℚ):ℝ) with h2 | h
    --> h2 : s < ↑(1 / 64)
    · exact midP l _ _ s h h2 (by decide +kernel)
    --> h : ↑(1 / 64) ≤ s
    rcases lt_or_ge s ((1/32:ℚ):ℝ) with h2 | h
    --> h2 : s < ↑(1 / 32)
    · exact midP l _ _ s h h2 (by decide +kernel)
    --> h : ↑(1 / 32) ≤ s
    rcases lt_or_ge s ((1/16:ℚ):ℝ) with h2 | h
    --> h2 : s < ↑(1 / 16)
    · exact midP l _ _ s h h2 (by decide +kernel)
    --> h : ↑(1 / 16) ≤ s
    rcases lt_or_ge s ((1/8:ℚ):ℝ) with h2 | h
    --> h2 : s < ↑(1 / 8)
    · exact midP l _ _ s h h2 (by decide +kernel)
    --> h : ↑(1 / 8) ≤ s
    rcases lt_or_ge s ((1/4:ℚ):ℝ) with h2 | h
    --> h2 : s < ↑(1 / 4)
    · exact midP l _ _ s h h2 (by decide +kernel)
    --> h : ↑(1 / 4) ≤ s
    exact tailP l _ s h (by decide +kernel)
  have hw : 0<1+56*s := by positivity
  refine (div_nonneg key (show 0≤ s^(1:ℕ)*(1+56*s)^(20:ℕ) by positivity)).trans_eq ?_
  clear key
  simp only [FU,GU,yU,zU]
  generalize e : 1+56*s=w at *
  --> w : ℝ;  e : 1 + 56 * s = w;  hw : 0 < w  ⊢ (long)
  field_simp
  all_goals (subst e; ring)
lemma qU (s:ℝ) (hs:0<s)  : 0 ≤ 3/s-FU s := by
  have key : 0 ≤ … (the rest is mostly numbers)
lemma rU (s:ℝ) (hs:0<s) (hl:3/10≤ s) : 0 ≤ 1/50-FU s := by
  have key : 0 ≤ ((-100020001/100000000:ℝ)+s*((-17108764671/12500000:ℝ)+s*((-31382886318/78125:ℝ)+s*((-77949635744848/78125:ℝ)+s*((257493744712665664/390625:ℝ)+s*((-159360245640726505984/390625:ℝ)+s*((47350063575557088632832/390625:ℝ)+s*((-1787906767009347675815936/78125:ℝ)+s*((184299229508304756345536512/78125:ℝ)+s*((-46646220269424727410047188992/390625:ℝ)+s*((-600454797419565168984298881024/390625:ℝ)+s*((204509232725042436660263382941696/390625:ℝ)+s*((-11852460364387715510596367489695744/390625:ℝ)+s*((314128461164482067009493591878795264/390625:ℝ)+s*((-4240455851431339235761616236274778112/390625:ℝ)+s*((15270591853324738846192426537118072832/390625:ℝ)+s*((11450729178335505938330366707983450112/390625:ℝ)+s*((-99509034843280398559535453842568118272/390625:ℝ)+s*((59717457678144166964273614946304/5:ℝ)+s*((557362938329345558333220406165504/5:ℝ)+s*((3285507846994036975437930815291392/5:ℝ)+s*((45997109857916517656131031414079488/25:ℝ)+s*(0:ℝ):ℝ):ℝ):ℝ):ℝ):ℝ):ℝ):ℝ):ℝ):ℝ):ℝ):ℝ):ℝ):ℝ):ℝ):ℝ):ℝ):ℝ):ℝ):ℝ):ℝ):ℝ):ℝ) := by
    let l : List ℚ := [(-100020001/100000000:ℚ),(-17108764671/12500000:ℚ),(-31382886318/78125:ℚ),(-77949635744848/78125:ℚ),(257493744712665664/390625:ℚ),(-159360245640726505984/390625:ℚ),(47350063575557088632832/390625:ℚ),(-1787906767009347675815936/78125:ℚ),(184299229508304756345536512/78125:ℚ),(-46646220269424727410047188992/390625:ℚ),(-600454797419565168984298881024/390625:ℚ),(204509232725042436660263382941696/390625:ℚ),(-11852460364387715510596367489695744/390625:ℚ),(314128461164482067009493591878795264/390625:ℚ),(-4240455851431339235761616236274778112/390625:ℚ),(15270591853324738846192426537118072832/390625:ℚ),(11450729178335505938330366707983450112/390625:ℚ),(-99509034843280398559535453842568118272/390625:ℚ),(59717457678144166964273614946304/5:ℚ),(557362938329345558333220406165504/5:ℚ),(3285507846994036975437930815291392/5:ℚ),(45997109857916517656131031414079488/25:ℚ)]
    suffices k : 0 ≤ ev l s by
      --> k : 0 ≤ ev l s
      simp only [l,ev] at k; push_cast at k; exact k
    have h : ((3/10:ℚ):ℝ) ≤ s := by push_cast; /-> ⊢ 3 / 10 ≤ s -/ linarith
    exact tailP l _ s h (by decide +kernel)
  have hw : 0<1+56*s := by positivity
  refine (div_nonneg key (show 0≤ s^(1:ℕ)*(1+56*s)^(20:ℕ) by positivity)).trans_eq ?_
  clear key
  simp only [FU,GU,yU,zU]
  generalize e : 1+56*s=w at *
  --> w : ℝ;  e : 1 + 56 * s = w;  hw : 0 < w  ⊢ (long)
  field_simp
  all_goals (subst e; ring)
lemma sU (s:ℝ) (hs:0<s)  : 0 ≤ 1000/s^2-GU s := by
  have key : 0 ≤ … (the rest is mostly numbers)
lemma tU (s:ℝ) (hs:0<s)  : 0 ≤ 1000/s^2+GU s := by
  have key : 0 ≤ … (the rest is mostly numbers)
lemma uU (s:ℝ) (hs:0<s)  : 0 ≤ -zU s/s-(30001/10000)/s^5+1000000/s^4 := by
  have key : 0 ≤ … (the rest is mostly numbers)
lemma vU (s:ℝ) (hs:0<s)  : 0 ≤ 2*FU s*(3*yU s+zU s*s+4*FU s*(-1/50-14/s-2*(143/100+2*s+11/2*s^2))+30902)-(GU s+yU s*s)^2 := by
  have key : 0 ≤ … (the rest is mostly numbers)
def CU : ℝ := 30902
lemma certU : Cert FU GU yU zU (-1/50) CU := ⟨dFU,dyU,fun s hs => lt_of_lt_of_le (by positivity) (sub_nonneg.1 (pU s hs)),qU,rU,sU,tU,uU,vU⟩
def FD (s:ℝ) : ℝ := ((5001/5000:ℝ)+s*((4515155771/3125000:ℝ)+s*((42580553022/390625:ℝ)+s*((113132173169008/78125:ℝ)+s*((-358018641569934464/… (a table of numbers)
def GD (s:ℝ) : ℝ := ((-5001/5000:ℝ)+s*((-735147/625:ℝ)+s*((-589541254918/390625:ℝ)+s*((1086016023274672/390625:ℝ)+s*((-1644242077481603712/3… (a table of numbers)
def yD (s:ℝ) : ℝ := ((5001/5000:ℝ)+s*((1232259777/1000000:ℝ)+s*((288801166199/390625:ℝ)+s*((92579529901299/390625:ℝ)+s*((11303016068990464/7… (a table of numbers)
def zD (s:ℝ) : ℝ := ((-15003/5000:ℝ)+s*((-1904394177/500000:ℝ)+s*((-7270254932017/3125000:ℝ)+s*((-355803036757168/390625:ℝ)+s*((-52358446818… (a table of numbers)
lemma dFD : Rad FD GD := by
  intro s hs
  --> s : ℝ;  hs : 0 < s  ⊢ ContDiffAt ℝ oo FD s ∧ HasDerivAt FD (GD s) s
  have i := hasDerivAt_id' s
  --> i : HasDerivAt (fun x => x) 1 s
  constructor
  --> ⊢ ContDiffAt ℝ oo FD s
  · unfold FD
    refine ContDiffAt.div ?_ (by fun_prop) (by positivity)
    repeat (refine ContDiffAt.add contDiffAt_const (ContDiffAt.mul contDiffAt_id ?_))
    --> ⊢ ContDiffAt ℝ oo (fun s => 0) s
    exact contDiffAt_const
  --> ⊢ HasDerivAt FD (GD s) s
  refine (((i.fun_mul ((i.fun_mul ((i.fun_mul ((i.fun_mul ((i.fun_mul ((i.fun_mul ((i.fun_mul ((i.fun_mul ((i.fun_mul ((i.fun_mul ((i.fun_mul ((i.fun_mul ((i.fun_mul ((i.fun_mul ((i.fun_mul ((i.fun_mul ((i.fun_mul ((i.fun_mul (hasDerivAt_const s (0:ℝ))).const_add (788911361806214307680074251051527569408/390625:ℝ))).const_add (-584478267913599896498148869756877275136/390625:ℝ))).const_add (27072582612818963872312297331921780736/78125:ℝ))).const_add (-10225015894563223021597336455146897408/390625:ℝ))).const_add (78993826469961234783570266561708032/78125:ℝ))).const_add (-6553064464889435443173966642937856/390625:ℝ))).const_add (20586570333921368920735153651712/390625:ℝ))).const_add (728026571221445823589553012736/390625:ℝ))).const_add (1549233475884924065575600128/78125:ℝ))).const_add (-438217344923288019013206016/390625:ℝ))).const_add (259324099360128953679872/15625:ℝ))).const_add (-44166423772650430963712/390625:ℝ))).const_add (181979392103351944192/390625:ℝ))).const_add (-358018641569934464/390625:ℝ))).const_add (113132173169008/78125:ℝ))).const_add (42580553022/390625:ℝ))).const_add (4515155771/3125000:ℝ))).const_add (5001/5000:ℝ)).fun_div ((i.fun_pow 1).fun_mul (((i.const_mul 56).const_add 1).fun_pow 20)) (by positivity)).congr_deriv ?_
  unfold GD
  have hw : 0<1+56*s := by positivity
  generalize e : 1+56*s=w at *
  --> w : ℝ;  e : 1 + 56 * s = w;  hw : 0 < w  ⊢ (long)
  simp only [Nat.reduceSub]
  field_simp
  subst e
  --> hw : 0 < 1 + 56 * s  ⊢ (long)
  ring
lemma dyD : Rad yD zD := by
  intro s hs
  --> s : ℝ;  hs : 0 < s  ⊢ ContDiffAt ℝ oo yD s ∧ HasDerivAt yD (zD s) s
  have i := hasDerivAt_id' s
  --> i : HasDerivAt (fun x => x) 1 s
  constructor
  --> ⊢ ContDiffAt ℝ oo yD s
  · unfold yD
    refine ContDiffAt.div ?_ (by fun_prop) (by positivity)
    repeat (refine ContDiffAt.add contDiffAt_const (ContDiffAt.mul contDiffAt_id ?_))
    --> ⊢ ContDiffAt ℝ oo (fun s => 0) s
    exact contDiffAt_const
  --> ⊢ HasDerivAt yD (zD s) s
  refine (((i.fun_mul ((i.fun_mul ((i.fun_mul ((i.fun_mul ((i.fun_mul ((i.fun_mul ((i.fun_mul ((i.fun_mul ((i.fun_mul ((i.fun_mul ((i.fun_mul ((i.fun_mul ((i.fun_mul ((i.fun_mul ((i.fun_mul ((i.fun_mul ((i.fun_mul ((i.fun_mul ((i.fun_mul ((i.fun_mul (hasDerivAt_const s (0:ℝ))).const_add (-6287016251859894479781815902718565881479168/390625:ℝ))).const_add (3588788054579194190848746662150472523055104/390625:ℝ))).const_add (-570618310107924621468940836180451357884416/390625:ℝ))).const_add (63558649087275262652055602226150718308352/390625:ℝ))).const_add (-878449009309770900633752766874432569344/78125:ℝ))).const_add (202647102112562678886861182460655304704/390625:ℝ))).const_add (-6151744903052237635777839917468483584/390625:ℝ))).const_add (129410795251193593408162049038483456/390625:ℝ))).const_add (-1903309001409521518457514063036416/390625:ℝ))).const_add (4154146154686760165187805773824/78125:ℝ))).const_add (-166355356924815368543365758976/390625:ℝ))).const_add (1031616004805704208384786432/390625:ℝ))).const_add (-4321581404929066265100288/390625:ℝ))).const_add (14241664780824776228864/390625:ℝ))).const_add (-3778241806713201408/78125:ℝ))).const_add (11303016068990464/78125:ℝ))).const_add (92579529901299/390625:ℝ))).const_add (288801166199/390625:ℝ))).const_add (1232259777/1000000:ℝ))).const_add (5001/5000:ℝ)).fun_div ((i.fun_pow 3).fun_mul (((i.const_mul 56).const_add 1).fun_pow 21)) (by positivity)).congr_deriv ?_
  unfold zD
  have hw : 0<1+56*s := by positivity
  generalize e : 1+56*s=w at *
  --> w : ℝ;  e : 1 + 56 * s = w;  hw : 0 < w  ⊢ (long)
  simp only [Nat.reduceSub]
  field_simp
  subst e
  --> hw : 0 < 1 + 56 * s  ⊢ (long)
  ring
lemma pD (s:ℝ) (hs:0<s)  : 0 ≤ FD s-1/(10^8*s*(1+56*s)^3) := by
  have key : 0 ≤ … (the rest is mostly numbers)
lemma qD (s:ℝ) (hs:0<s)  : 0 ≤ 3/s-FD s := by
  have key : 0 ≤ … (the rest is mostly numbers)
lemma rD (s:ℝ) (hs:0<s) (hl:3/10≤ s) : 0 ≤ 1/50-FD s := by
  have key : 0 ≤ … (the rest is mostly numbers)
lemma sD (s:ℝ) (hs:0<s)  : 0 ≤ 1000/s^2-GD s := by
  have key : 0 ≤ … (the rest is mostly numbers)
lemma tD (s:ℝ) (hs:0<s)  : 0 ≤ 1000/s^2+GD s := by
  have key : 0 ≤ … (the rest is mostly numbers)
lemma uD (s:ℝ) (hs:0<s)  : 0 ≤ -zD s/s-(30001/10000)/s^5+1000000/s^4 := by
  have key : 0 ≤ … (the rest is mostly numbers)
lemma vD (s:ℝ) (hs:0<s)  : 0 ≤ 2*FD s*(3*yD s+zD s*s+4*FD s*(70-14/s-2*(143/100+2*s+11/2*s^2))+18771)-(GD s+yD s*s)^2 := by
  have key : 0 ≤ … (the rest is mostly numbers)
def CD : ℝ := 18771
lemma certD : Cert FD GD yD zD (70) CD := ⟨dFD,dyD,fun s hs => lt_of_lt_of_le (by positivity) (sub_nonneg.1 (pD s hs)),qD,rD,sD,tD,uD,vD⟩
abbrev X (n:ℕ) := Fin n → Space
instance haarX (n) : (volume:Measure (X n)).IsAddHaarMeasure := Measure.pi.isAddHaarMeasure _
def Pe {n} (i:Fin n) : Fr (X n) := ⟨.proj i,fun k=>Pi.single i (EuclideanSpace.single k 1),by simp⟩
def Pp {n} (i j:Fin n) (h:j≠i) : Fr (X n) := ⟨(Pe i).L-(Pe j).L,(Pe i).e,by simp [Pe,h]⟩
@[simp] lemma PeL {n} (i:Fin n) (x) : (Pe i).L x=x i := rfl
@[simp] lemma PpL {n} (i j:Fin n) (h x) : (Pp i j h).L x=x i-x j := rfl
@[simp] lemma PpD {n} (i j:Fin n) (h) : D (Pp i j h)=D (Pe i) := rfl
def nA : Space := !₂[0,0,-0.087]
def nB : Space := !₂[0,0,0.613]
abbrev Mo := molecule 3 2 nuclei
def E0 := nuclearRepulsion nuclei-Mo.groundEnergy
def kin {n} (f:X n →ℝ) (x) := ∑i,D (Pe i) f x
def en {n} (f:X n →ℝ) (x) := 1/2*kin f x+(coulomb nuclei x+E0)*f x^2
lemma kinn {n} (f:X n →ℝ) (x) : 0≤kin f x := Finset.sum_nonneg fun _ _=>Dn _ _ _
lemma cou {n} (x:X n) : coulomb nuclei x=∑i,((∑j,if j < i then 1/‖x i-x j‖ else 0)-(14/‖x i-nA‖+2/‖x i-nB‖)) := by
  simp only [←Finset.sum_filter,Finset.filter_gt_eq_Iio]
  --> ⊢ coulomb nuclei x = ∑ x_1, (∑ x_2 < x_1, 1 / ‖x x_1 - x x_2‖ - (14 / ‖x x_1 - nA‖ + 2 / ‖x x_1 - nB‖))
  simp [coulomb,nuclei,nA,nB]
def own (i:Fin 3) (f:X 3 →ℝ) (x:X 3) := 1/2*D (Pe i) f x-14*(f x^2/‖x i-nA‖)-2*(f x^2/‖x i-nB‖)+f x^2/‖x i-x (i.succAbove 0)‖+f x^2/‖x i-x (i.succAbove 1)‖
def rm (i:Fin 3) : X 3 →L[ℝ] X 2 := .pi fun j=>.proj (i.succAbove j)
lemma rma (i x j) : rm i x j=x (i.succAbove j) := rfl
def rest (i:Fin 3) (f:X 3 →ℝ) (x) := 1/2*(∑j,D (Pe (i.succAbove j)) f x)+(coulomb nuclei (rm i x)+E0)*f x^2
lemma spl (i f x) : en f x=own i f x+rest i f x := by
  simp only [en,own,rest,kin,cou,rma,Fin.sum_univ_three,Fin.sum_univ_two]
  fin_cases i <;> simp [Fin.succAbove,norm_sub_rev (x 0) (x 1),norm_sub_rev (x 0) (x 2),norm_sub_rev (x 1) (x 2)] <;> ring
lemma Ts.kin {n} {f:X n →ℝ} (h:Ts f) : HI (kin f) (∑i,∫x,D (Pe i) f x) := ⟨integrable_finset_sum _ fun i _=>(h.d _).i,integral_finset_sum _ fun i _=>(h.d _).i⟩
lemma Ts.e2 {f:X 2 →ℝ} (h:Ts f) : Integrable (en f) := by
  have v := fun i=>((h.c (Pe i) nA).mul 14).add ((h.c (Pe i) nB).mul 2)
  --> v : ∀ (i : Fin 2), HI (fun x => 14 * (f x ^ 2 / ‖(Pe i).L x - nA‖) + 2 * (f x ^ 2 / ‖(Pe i).L x - nB‖)) ((14 * ∫ (x : X 2), f x ^ 2 / ‖(Pe i).L x - nA‖) + 2 * ∫ (x : X 2), f x ^ 2 / ‖(Pe i).L x - nB‖)
  refine (((((h.kin.mul (1/2)).add (h.n.mul E0)).add (h.c (Pp 1 0 (by decide)) 0)).sub ((v 0).add (v 1))).cg fun x=>?_).i
  --> x : X 2
  --> ⊢ 1 / 2 * _root_.kin f x + E0 * f x ^ 2 + f x ^ 2 / ‖(Pp 1 0 ⋯).L x - 0‖ - (14 * (f x ^ 2 / ‖(Pe 0).L x - nA‖) + 2 * (f x ^ 2 / ‖(Pe 0).L x - nB‖) + (14 * (f x ^ 2 / ‖(Pe 1).L x - nA‖) + 2 * (f x ^ 2 / ‖(Pe 1).L x - nB‖))) = en f x
  simp only [en,cou,Fin.sum_univ_two]; simp; /-> ⊢ 2⁻¹ * _root_.kin f x + E0 * f x ^ 2 + f x ^ 2 / ‖x 1 - x 0‖ - (14 * (f x ^ 2 / ‖x 0 - nA‖) + 2 * (f x ^ 2 / ‖x 0 - nB‖) + (14 * (f x ^ 2 / ‖x 1 - nA‖) + 2 * (f x ^ 2 / ‖x 1 - nB‖))) = 2⁻¹ * _root_.kin f x + (-(2 / ‖x 0 - nB‖) + -(14 / ‖x 0 - nA‖) + (‖x 1 - x 0‖⁻¹ - (14 / ‖x 1 - nA‖ + 2 / ‖x 1 - nB‖)) + E0) * f x ^ 2 -/ ring
section
variable {f g:X 3 →ℝ}
lemma Ts.e3 (h:Ts f) : Integrable (en f) ∧ (∫x,en f x)≤2*(∑i,∫x,D (Pe i) f x)+(E0+2)*(∫x,f x^2) ∧ (∑i,∫x,D (Pe i) f x)/4+(E0-768)*(∫x,f x^2)≤∫x,en f x := by
  have v := fun i=>((h.c (Pe i) nA).mul 14).add ((h.c (Pe i) nB).mul 2)
  --> v : ∀ (i : Fin 3), HI (fun x => 14 * (f x ^ 2 / ‖(Pe i).L x - nA‖) + 2 * (f x ^ 2 / ‖(Pe i).L x - nB‖)) ((14 * ∫ (x : X 3), f x ^ 2 / ‖(Pe i).L x - nA‖) + 2 * ∫ (x : X 3), f x ^ 2 / ‖(Pe i).L x - nB‖)
  have w := fun i j k=>h.c (Pp i j k) 0
  --> w : ∀ (i j : Fin 3) (k : j ≠ i), HI (fun x => f x ^ 2 / ‖(Pp i j k).L x - 0‖) (∫ (x : X 3), f x ^ 2 / ‖(Pp i j k).L x - 0‖)
  have k := ((((h.kin.mul (1/2)).add (h.n.mul E0)).add (((w 1 0 (by decide)).add (w 2 0 (by decide))).add (w 2 1 (by decide)))).sub (((v 0).add (v 1)).add (v 2))).cg (g:=en f) fun x=>by
    --> x : X 3
    --> ⊢ 1 / 2 * _root_.kin f x + E0 * f x ^ 2 + (f x ^ 2 / ‖(Pp 1 0 ⋯).L x - 0‖ + f x ^ 2 / ‖(Pp 2 0 ⋯).L x - 0‖ + f x ^ 2 / ‖(Pp 2 1 ⋯).L x - 0‖) - (14 * (f x ^ 2 / ‖(Pe 0).L x - nA‖) + 2 * (f x ^ 2 / ‖(Pe 0).L x - nB‖) + (14 * (f x ^ 2 / ‖(Pe 1).L x - nA‖) + 2 * (f x ^ 2 / ‖(Pe 1).L x - nB‖)) + (14 * (f x ^ 2 / ‖(Pe 2).L x - nA‖) + 2 * (f x ^ 2 / ‖(Pe 2).L x - nB‖))) = en f x
    simp only [en,cou,Fin.sum_univ_three]; simp; ring
  have b := fun P c k hk=>And.intro (h.hyd P c k hk).2 (show 0≤∫x,f x^2/‖P.L x-c‖ by positivity)
  --> b : ∀ (P : Fr (X 3)) (c : Space) (k : ℝ), 0 < k → ∫ (x : X 3), f x ^ 2 / ‖P.L x - c‖ ≤ (1 / (2 * k) * ∫ (x : X 3), D P f x) + k / 2 * ∫ (x : X 3), f x ^ 2 ∧ 0 ≤ ∫ (x : X 3), f x ^ 2 / ‖P.L x - c‖
  have p := fun i c=>b (Pe i) c 32 (by norm_num)
  --> p : ∀ (i : Fin 3) (c : Space), ∫ (x : X 3), f x ^ 2 / ‖(Pe i).L x - c‖ ≤ (1 / (2 * 32) * ∫ (x : X 3), D (Pe i) f x) + 32 / 2 * ∫ (x : X 3), f x ^ 2 ∧ 0 ≤ ∫ (x : X 3), f x ^ 2 / ‖(Pe i).L x - c‖
  have q := fun i j k=>b (Pp i j k) 0 1 one_pos
  --> q : ∀ (i j : Fin 3) (k : j ≠ i), ∫ (x : X 3), f x ^ 2 / ‖(Pp i j k).L x - 0‖ ≤ (1 / (2 * 1) * ∫ (x : X 3), D (Pp i j k) f x) + 1 / 2 * ∫ (x : X 3), f x ^ 2 ∧ 0 ≤ ∫ (x : X 3), f x ^ 2 / ‖(Pp i j k).L x - 0‖
  have d : ∀i,0≤∫x,D (Pe i) f x := fun i=>integral_nonneg (Dn (Pe i) f)
  have : 0≤∫x,f x^2 := by positivity
  simp only [PpD] at q
  --> q : ∀ (i j : Fin 3) (k : j ≠ i), … ≤ (1 / (2 * 1) * ∫ (x : X 3), D (Pe i) f x) + 1 / 2 * ∫ (x : X 3), f x ^ 2 ∧ …
  rw [k.e,Fin.sum_univ_three]
  refine ⟨k.i,?_,?_⟩ <;> linarith [p 0 nA,p 1 nA,p 2 nA,p 0 nB,p 1 nB,p 2 nB,q 1 0 (by decide),q 2 0 (by decide),q 2 1 (by decide),d 0,d 1,d 2]
lemma st (h:Mo.IsState f) : Ts f := ⟨h.1,h.2.1⟩
lemma ene (h:Mo.IsState f) : Mo.energy f=(∫x,en f x)+Mo.groundEnergy := by
  have := (hi (st h).e3.1).add ((st h).n.mul Mo.groundEnergy)
  --> this : HI (fun x => en f x + Mo.groundEnergy * f x ^ 2) ((∫ (x : X 3), en f x) + Mo.groundEnergy * ∫ (x : X 3), f x ^ 2)
  rw [h.2.2.2,mul_one] at this
  --> this : HI (fun x => en f x + Mo.groundEnergy * f x ^ 2) ((∫ (x : X 3), en f x) + Mo.groundEnergy)
  refine (this.cg fun x=>?_).e
  --> x : X 3  ⊢ en f x + Mo.groundEnergy * f x ^ 2 = kinetic Mo.mass f x + Mo.potential x * f x ^ 2
  simp only [en,E0,kin,D,Pe,kinetic,Mo,molecule,Fin.sum_univ_three]; ring
lemma pau : Pauli 2 f ↔ ∀x,f (x∘Equiv.swap 0 1)= -f x := …  -- left out, as it's much like another proof
lemma nrm (h:Ts f) (p:Pauli 2 f) (n:0<∫x,f x^2) : ∃c:ℝ,0<c ∧ Mo.IsState fun x=>c*f x := by
  have t := h.mul (contDiff_const (c:=(√(∫x,f x^2))⁻¹))
  --> t : Ts fun x => (√(∫ (x : X 3), f x ^ 2))⁻¹ * f x
  refine ⟨_,by positivity,t.s,t.k,(pau (f:=fun x=>(√(∫x,f x^2))⁻¹*f x)).2 fun x=>by simp [pau.1 p],?_⟩
  --> ⊢ ∫ (x : Fin 3 → Space), (fun x => (√(∫ (x : X 3), f x ^ 2))⁻¹ * f x) x ^ 2 = 1
  simp only [mul_pow,integral_const_mul,inv_pow,Real.sq_sqrt n.le]; /-> ⊢ (∫ (x : X 3), f x ^ 2)⁻¹ * ∫ (a : Fin 3 → Space), f a ^ 2 = 1 -/ exact inv_mul_cancel₀ n.ne'
lemma qn (h:Ts f) (p:Pauli 2 f) : 0≤∫x,en f x := by
  have d : ∀f:X 3 →ℝ,0≤∑i,∫x,D (Pe i) f x := fun f=>Finset.sum_nonneg fun _ _=>integral_nonneg (Dn _ _)
  rcases (show 0≤∫x,f x^2 by positivity).eq_or_lt with n|n
  --> n : 0 = ∫ (x : X 3), f x ^ 2
  · have := h.e3.2.2
    --> this : (∑ i, ∫ (x : X 3), D (Pe i) f x) / 4 + (E0 - 768) * ∫ (x : X 3), f x ^ 2 ≤ ∫ (x : X 3), en f x
    rw [←n] at this; /-> this : (∑ i, ∫ (x : X 3), D (Pe i) f x) / 4 + (E0 - 768) * 0 ≤ ∫ (x : X 3), en f x -/ linarith [d f]
  --> n : 0 < ∫ (x : X 3), f x ^ 2
  obtain ⟨c,hc,s⟩ := nrm h p n
  --> c : ℝ;  hc : 0 < c;  s : Mo.IsState fun x => c * f x
  have : Mo.groundEnergy≤Mo.energy _ := csInf_le ⟨E0-768+Mo.groundEnergy,by
    --> ⊢ E0 - 768 + Mo.groundEnergy ∈ lowerBounds (Mo.energy '' {ψ | Mo.IsState ψ})
    rintro _ ⟨g,k,rfl⟩
    --> g : (Fin 3 → Space) → ℝ;  k : g ∈ {ψ | Mo.IsState ψ}  ⊢ E0 - 768 + Mo.groundEnergy ≤ Mo.energy g
    have := (st k).e3.2.2
    --> this : (∑ i, ∫ (x : X 3), D (Pe i) g x) / 4 + (E0 - 768) * ∫ (x : X 3), g x ^ 2 ≤ ∫ (x : X 3), en g x
    rw [k.2.2.2] at this; rw [ene k]; linarith [d g]⟩ ⟨_,s,rfl⟩
  --> this : Mo.groundEnergy ≤ Mo.energy fun x => c * f x
  have e := ((hi h.e3.1).mul (c^2)).cg (g:=en fun x=>c*f x) fun x=>by
    --> x : X 3  ⊢ c ^ 2 * en f x = en (fun x => c * f x) x
    simp only [en,kin,D,dmul contDiff_const h.s,Fin.sum_univ_three]; simp; ring
  --> e : HI (en fun x => c * f x) (c ^ 2 * ∫ (x : X 3), en f x)
  rw [ene s,e.e] at this
  --> this : Mo.groundEnergy ≤ (c ^ 2 * ∫ (x : X 3), en f x) + Mo.groundEnergy
  exact nonneg_of_mul_nonneg_right (by linarith) (pow_pos hc 2)
def sw : X 3 ≃L[ℝ] X 3 := (LinearEquiv.funCongrLeft ℝ Space (Equiv.swap (0:Fin 3) 1)).toContinuousLinearEquiv
lemma swa (x) : sw x=x∘Equiv.swap 0 1 := rfl
lemma Ts.anti (h:Ts f) : Ts (fun x=>f x-f (sw x)) ∧ Pauli 2 (fun x=>f x-f (sw x)) := ⟨⟨h.s.sub (h.s.comp sw.contDiff),h.k.sub (h.k.comp_homeomorph sw.toHomeomorph)⟩,pau.2 fun x=>by simp [swa,Function.comp_def]⟩
lemma exs : ∃f,Mo.IsState f := …  -- left out, as it's proved elsewhere
lemma qdis (h:Ts f) (d:∀x,x∉tsupport f ∨ sw x∉tsupport f) : 0≤∫x,en f x := by
  have m := volume_preserving_arrowCongr' (Equiv.swap (0:Fin 3) 1) (MeasurableEquiv.refl Space) (.id _)
  --> m : MeasurePreserving (⇑(MeasurableEquiv.arrowCongr' (Equiv.swap 0 1) (MeasurableEquiv.refl Space))) volume volume
  have k : HI (fun x=>en f (sw x)) (∫x,en f x) := ⟨m.integrable_comp_of_integrable h.e3.1,m.integral_comp' _⟩
  have := (hi h.anti.1.e3.1).le ((hi h.e3.1).add k) fun x=>by
    --> x : X 3  ⊢ en (fun x => f x - f (sw x)) x ≤ en f x + en f (sw x)
    have c : coulomb nuclei (sw x)=coulomb nuclei x := by
      simp only [cou,Fin.sum_univ_three]; simp [swa,Equiv.swap_apply_def,norm_sub_rev (x 0) (x 1)]; /-> ⊢ -(2 / ‖x 1 - nB‖) + -(14 / ‖x 1 - nA‖) + (‖x 1 - x 0‖⁻¹ - (14 / ‖x 0 - nA‖ + 2 / ‖x 0 - nB‖)) + (‖x 2 - x 1‖⁻¹ + ‖x 2 - x 0‖⁻¹ - (14 / ‖x 2 - nA‖ + 2 / ‖x 2 - nB‖)) = -(2 / ‖x 0 - nB‖) + -(14 / ‖x 0 - nA‖) + (‖x 1 - x 0‖⁻¹ - (14 / ‖x 1 - nA‖ + 2 / ‖x 1 - nB‖)) + (‖x 2 - x 0‖⁻¹ + ‖x 2 - x 1‖⁻¹ - (14 / ‖x 2 - nA‖ + 2 / ‖x 2 - nB‖)) -/ ring
    have e : ∀i k,fderiv ℝ (fun x=>f x-f (sw x)) x ((Pe i).e k)=fderiv ℝ f x ((Pe i).e k)-fderiv ℝ f (sw x) ((Pe (Equiv.swap 0 1 i)).e k) := by
      intro i k
      --> i k : Fin 3
      have : sw ((Pe i).e k)=(Pe (Equiv.swap 0 1 i)).e k := by
        funext j; /-> j : Fin 3  ⊢ sw ((Pe i).e k) j = (Pe ((Equiv.swap 0 1) i)).e k j -/ fin_cases i <;> fin_cases j <;> simp [swa,Pe,Equiv.swap_apply_def]
      rw [←this]
      --> ⊢ … = (fderiv ℝ f x) ((Pe i).e k) - (fderiv ℝ f (sw x)) (sw ((Pe i).e k))
      exact DFunLike.congr_fun ((df h.s x).hasFDerivAt.sub ((df h.s _).hasFDerivAt.comp x sw.hasFDerivAt)).fderiv _
    simp only [en,kin,D,e,c]
    --> ⊢ 1 / 2 * ∑ i, ∑ x_1, ((fderiv ℝ f x) ((Pe i).e x_1) - (fderiv ℝ f (sw x)) ((Pe ((Equiv.swap 0 1) i)).e x_1)) ^ 2 + (coulomb nuclei x + E0) * (f x - f (sw x)) ^ 2 ≤ 1 / 2 * ∑ i, ∑ k, (fderiv ℝ f x) ((Pe i).e k) ^ 2 + (coulomb nuclei x + E0) * f x ^ 2 + (1 / 2 * ∑ i, ∑ k, (fderiv ℝ f (sw x)) ((Pe i).e k) ^ 2 + (coulomb nuclei x + E0) * f (sw x) ^ 2)
    rcases d x with z|z <;> simp [image_eq_zero_of_notMem_tsupport z,fderiv_of_notMem_tsupport ℝ z,Fin.sum_univ_three,Equiv.swap_apply_def] <;> linarith
  --> this : ∫ (x : X 3), en (fun x => f x - f (sw x)) x ≤ (∫ (x : X 3), en f x) + ∫ (x : X 3), en f x
  linarith [qn h.anti.1 h.anti.2]
lemma HI.prod {g : Space →ℝ} {p:X 2 →ℝ} {a b} (h:HI g a) (k:HI p b) (i:Fin 3) : HI (fun x:X 3=>g (x i)*p (rm i x)) (a*b) := by
  have m := volume_preserving_piFinSuccAbove (fun _:Fin 3=>Space) i
  --> m : MeasurePreserving (⇑(MeasurableEquiv.piFinSuccAbove (fun x => Space) i)) volume volume
  refine ⟨m.integrable_comp_of_integrable (h.i.mul_prod k.i),?_⟩
  --> ⊢ ∫ (x : X 3), g (x i) * p ((rm i) x) = a * b
  rw [←h.e,←k.e,←integral_prod_mul]
  --> ⊢ ∫ (x : X 3), g (x i) * p ((rm i) x) = ∫ (z : Space × X 2), g z.1 * p z.2 ∂volume.prod volume
  exact m.integral_comp' (fun z=>g z.1*p z.2)
def ins (i:Fin 3) (y : Space) (z:X 2) : X 3 := i.insertNth y z
lemma prd {g : Space →ℝ} {p:X 2 →ℝ} (h:Ts g) (t:Ts p) (i:Fin 3) (k:ℝ) (hk:0<k) : Ts (fun x:X 3=>g (x i)*p (rm i x)) ∧
    (∫x,en (fun x:X 3=>g (x i)*p (rm i x)) x)≤((1/2+1/k)*(∫x,D P1 g x)-14*(∫x,g x^2/‖x-nA‖)+k*∫x,g x^2)*(∫x,p x^2)+(∫x,g x^2)*∫x,en p x := by
  set f := fun x:X 3=>g (x i)*p (rm i x)
  --> ⊢ Ts f ∧ ∫ (x : X 3), en f x ≤ …
  have T : Ts f := ⟨(h.s.comp (Pe i).L.contDiff).mul (t.s.comp (rm i).contDiff),HasCompactSupport.intro ((IsCompact.prod h.k t.k).image (f:=fun z=>ins i z.1 z.2) (by unfold ins; fun_prop)) fun x hx=>by
    --> x : X 3;  hx : x ∉ (fun z => ins i z.1 z.2) '' tsupport g ×ˢ tsupport p  ⊢ f x = 0
    by_contra n
    --> n : ¬f x = 0  ⊢ False
    exact hx ⟨(x i,rm i x),⟨subset_tsupport _ (left_ne_zero_of_mul n),subset_tsupport _ (right_ne_zero_of_mul n)⟩,Fin.insertNth_self_removeNth i x⟩⟩
  refine ⟨T,?_⟩
  --> ⊢ ∫ (x : X 3), en f x ≤ (((((1 / 2 + 1 / k) * ∫ (x : Space), D P1 g x) - 14 * ∫ (x : Space), g x ^ 2 / ‖x - nA‖) + k * ∫ (x : Space), g x ^ 2) * ∫ (x : X 2), p x ^ 2) + (∫ (x : Space), g x ^ 2) * ∫ (x : X 2), en p x
  have d : ∀x v,fderiv ℝ f x v=g (x i)*fderiv ℝ p (rm i x) (rm i v)+p (rm i x)*fderiv ℝ g (x i) (v i) := fun x v=>
    DFunLike.congr_fun (((df h.s _).hasFDerivAt.comp x (Pe i).L.hasFDerivAt).mul ((df t.s _).hasFDerivAt.comp x (rm i).hasFDerivAt)).fderiv v
  have r0 : ∀v,rm i (Pi.single i v)=0 := fun v=>by funext j; /-> v : Space;  j : Fin 2  ⊢ (rm i) (Pi.single i v) j = 0 j -/ simp [rma]
  have r1 : ∀j v,rm i (Pi.single (i.succAbove j) v)=Pi.single j v := fun j v=>by funext l; /-> j : Fin 2;  v : Space;  l : Fin 2  ⊢ (rm i) (Pi.single (i.succAbove j) v) l = Pi.single j v l -/ simp [rma,Pi.single_apply]
  have a := ((h.d P1).prod t.n i).cg (g:=D (Pe i) f) fun x=>by simp [D,d,Pe,P1,r0,Fin.sum_univ_three]; /-> x : X 3  ⊢ ((fderiv ℝ g (x i)) (EuclideanSpace.single 0 1) ^ 2 + (fderiv ℝ g (x i)) (EuclideanSpace.single 1 1) ^ 2 + (fderiv ℝ g (x i)) (EuclideanSpace.single 2 1) ^ 2) * p ((rm i) x) ^ 2 = (p ((rm i) x) * (fderiv ℝ g (x i)) (EuclideanSpace.single 0 1)) ^ 2 + (p ((rm i) x) * (fderiv ℝ g (x i)) (EuclideanSpace.single 1 1)) ^ 2 + (p ((rm i) x) * (fderiv ℝ g (x i)) (EuclideanSpace.single 2 1)) ^ 2 -/ ring
  --> a : HI (D (Pe i) f) ((∫ (x : Space), D P1 g x) * ∫ (x : X 2), p x ^ 2)
  have b := (h.n.prod (hi t.e2) i).cg (g:=rest i f) fun x=>by
    --> x : X (2 + 1)  ⊢ g (x i) ^ 2 * en p ((rm i) x) = rest i f x
    simp only [rest,D,d,en,kin]; simp [Pe,r1,Fin.sum_univ_three,f]; ring
  --> b : HI (rest i f) ((∫ (x : Space), g x ^ 2) * ∫ (x : X 2), en p x)
  have n := (h.n.prod t.n i).cg (g:=fun x=>f x^2) fun x=>by simp [f,mul_pow]
  --> n : HI (fun x => f x ^ 2) ((∫ (x : Space), g x ^ 2) * ∫ (x : X 2), p x ^ 2)
  have c := ((h.c P1 nA).prod t.n i).cg (g:=fun x=>f x^2/‖x i-nA‖) fun x=>by simp [f]; /-> x : X 3  ⊢ g (x i) ^ 2 / ‖x i - nA‖ * p ((rm i) x) ^ 2 = (g (x i) * p ((rm i) x)) ^ 2 / ‖x i - nA‖ -/ ring
  --> c : HI (fun x => f x ^ 2 / ‖x i - nA‖) ((∫ (x : Space), g x ^ 2 / ‖P1.L x - nA‖) * ∫ (x : X 2), p x ^ 2)
  have w := fun j=>T.hyd (Pp i _ (Fin.succAbove_ne i j)) 0 k hk
  --> w : ∀ (j : Fin 2), Integrable (fun x => f x ^ 2 / ‖(Pp i (i.succAbove j) ⋯).L x - 0‖) volume ∧ ∫ (x : X 3), f x ^ 2 / ‖(Pp i (i.succAbove j) ⋯).L x - 0‖ ≤ (1 / (2 * k) * ∫ (x : X 3), D (Pp i (i.succAbove j) ⋯) f x) + k / 2 * ∫ (x : X 3), f x ^ 2
  simp only [PpD,PpL,sub_zero,a.e,n.e] at w
  --> w : ∀ (j : Fin 2), Integrable (fun x => f x ^ 2 / ‖x i - x (i.succAbove j)‖) volume ∧ ∫ (x : X 3), f x ^ 2 / ‖x i - x (i.succAbove j)‖ ≤ 1 / (2 * k) * ((∫ (x : Space), D P1 g x) * ∫ (x : X 2), p x ^ 2) + k / 2 * ((∫ (x : Space), g x ^ 2) * ∫ (x : X 2), p x ^ 2)
  have := (hi T.e3.1).le ((((a.mul (1/2)).sub (c.mul 14)).add b).add ((hi (w 0).1).add (hi (w 1).1))) fun x=>by
    --> x : X 3
    --> ⊢ en f x ≤ 1 / 2 * D (Pe i) f x - 14 * (f x ^ 2 / ‖x i - nA‖) + rest i f x + (f x ^ 2 / ‖x i - x (i.succAbove 0)‖ + f x ^ 2 / ‖x i - x (i.succAbove 1)‖)
    rw [spl i,own]; /-> ⊢ … - 2 * (f x ^ 2 / ‖x i - nB‖) + f x ^ 2 / ‖x i - x (i.succAbove 0)‖ + f x ^ 2 / ‖x i - x (i.succAbove 1)‖ + rest i f x ≤ 1 / 2 * D (Pe i) f x - 14 * (f x ^ 2 / ‖x i - nA‖) + rest i f x + … -/ linarith [show 0≤f x^2/‖x i-nB‖ by positivity]
  --> this : ∫ (x : X 3), en f x ≤ (1 / 2 * ((∫ (x : Space), D P1 g x) * ∫ (x : X 2), p x ^ 2) - 14 * ((∫ (x : Space), g x ^ 2 / ‖P1.L x - nA‖) * ∫ (x : X 2), p x ^ 2) + (∫ (x : Space), g x ^ 2) * ∫ (x : X 2), en p x) + ((∫ (x : X 3), f x ^ 2 / ‖x i - x (i.succAbove 0)‖) + ∫ (x : X 3), f x ^ 2 / ‖x i - x (i.succAbove 1)‖)
  simp only [P1L] at this
  --> this : ∫ (x : X 3), en f x ≤ (… - 14 * ((∫ (x : Space), g x ^ 2 / ‖x - nA‖) * ∫ (x : X 2), p x ^ 2) + …) + …
  linear_combination this+(w 0).2+(w 1).2
lemma ionD {p:X 2 →ℝ} (t:Ts p) (a:∀u v,p ![v,u]= -p ![u,v]) : 70*(∫x,p x^2)≤∫x,en p x := by
  obtain ⟨g,h,n,-,e⟩ := orbD nA
  --> g : Space → ℝ;  h : Ts g;  n : 0 < ∫ (x : Space), g x ^ 2
  --> e : (7 / 12 * ∫ (x : Space), D P1 g x) - 14 * ∫ (x : Space), g x ^ 2 / ‖x - nA‖ ≤ -82 * ∫ (x : Space), g x ^ 2
  obtain ⟨T,b⟩ := prd h t 2 12 (by norm_num)
  --> T : Ts fun x => g (x 2) * p ((rm 2) x)
  --> b : ∫ (x : X 3), en (fun x => g (x 2) * p ((rm 2) x)) x ≤ (((((1 / 2 + 1 / 12) * ∫ (x : Space), D P1 g x) - 14 * ∫ (x : Space), g x ^ 2 / ‖x - nA‖) + 12 * ∫ (x : Space), g x ^ 2) * ∫ (x : X 2), p x ^ 2) + (∫ (x : Space), g x ^ 2) * ∫ (x : X 2), en p x
  have r : ∀x,rm 2 x=![x 0,x 1] := fun x=>by funext j; /-> x : X 3;  j : Fin 2  ⊢ (rm 2) x j = ![x 0, x 1] j -/ fin_cases j <;> rfl
  have := qn T (pau.2 fun x=>by simp [r,Equiv.swap_apply_def,a (x 0) (x 1)])
  --> this : 0 ≤ ∫ (x : X 3), en (fun x => g (x 2) * p ((rm 2) x)) x
  apply le_of_mul_le_mul_left _ n
  --> ⊢ (∫ (x : Space), g x ^ 2) * (70 * ∫ (x : X 2), p x ^ 2) ≤ (∫ (x : Space), g x ^ 2) * ∫ (x : X 2), en p x
  linarith [mul_le_mul_of_nonneg_right e (show 0≤∫x,p x^2 by positivity)]
lemma ionU {p:X 2 →ℝ} (t:Ts p) : (-1/50)*(∫x,p x^2)≤∫x,en p x := by
  obtain ⟨B,hB,k⟩ := t.k.isBounded.exists_pos_norm_le
  --> B : ℝ;  hB : B > 0;  k : ∀ x ∈ tsupport p, ‖x‖ ≤ B
  obtain ⟨o,ho⟩ := exists_norm_eq Space (show 0≤B+2000001 by positivity)
  --> o : Space;  ho : ‖o‖ = B + 2000001
  obtain ⟨g,h,n,z,e⟩ := orbU o
  --> g : Space → ℝ;  h : Ts g;  n : 0 < ∫ (x : Space), g x ^ 2
  --> z : ∀ (x : Space), 2000000 ≤ ‖x - o‖ → g x = 0
  --> e : (201 / 2 * ∫ (x : Space), D P1 g x) - 0 * ∫ (x : Space), g x ^ 2 / ‖x - o‖ ≤ 1 / 100 * ∫ (x : Space), g x ^ 2
  obtain ⟨T,b⟩ := prd h t 0 (1/100) (by norm_num)
  --> T : Ts fun x => g (x 0) * p ((rm 0) x)
  --> b : ∫ (x : X 3), en (fun x => g (x 0) * p ((rm 0) x)) x ≤ (((((1 / 2 + 1 / (1 / 100)) * ∫ (x : Space), D P1 g x) - 14 * ∫ (x : Space), g x ^ 2 / ‖x - nA‖) + 1 / 100 * ∫ (x : Space), g x ^ 2) * ∫ (x : X 2), p x ^ 2) + (∫ (x : Space), g x ^ 2) * ∫ (x : X 2), en p x
  have s : tsupport (fun x:X 3=>g (x 0)*p (rm 0 x)) ⊆ {x|B+1≤‖x 0‖}∩{x|‖x 1‖≤B} := by
    refine closure_minimal (fun x hx=>⟨?_,(show ‖x 1‖≤‖rm 0 x‖ by simpa [rma] using norm_le_pi_norm (rm 0 x) 0).trans (k (rm 0 x) (subset_tsupport p (right_ne_zero_of_mul (show g (x 0)*p (rm 0 x)≠0 from hx))))⟩) ((isClosed_le (by fun_prop) (by fun_prop)).inter (isClosed_le (by fun_prop) (by fun_prop)))
    --> x : X 3;  hx : x ∈ Function.support fun x => g (x 0) * p ((rm 0) x)  ⊢ x ∈ {x | B + 1 ≤ ‖x 0‖}
    have hx2 : g (x 0)*p (rm 0 x)≠0 := hx
    have := not_le.1 (mt (z (x 0)) (left_ne_zero_of_mul hx2))
    --> this : ‖x 0 - o‖ < 2000000
    show B+1≤‖x 0‖
    linarith [norm_sub_norm_le o (x 0),norm_sub_rev o (x 0)]
  have := qdis T fun x=>by
    --> x : X 3
    --> ⊢ (x ∉ tsupport fun x => g (x 0) * p ((rm 0) x)) ∨ sw x ∉ tsupport fun x => g (x 0) * p ((rm 0) x)
    by_contra! c
    --> c : (x ∈ tsupport fun x => g (x 0) * p ((rm 0) x)) ∧ sw x ∈ tsupport fun x => g (x 0) * p ((rm 0) x)
    --> ⊢ False
    have a : B+1≤‖x 0‖ := (s c.1).1
    have b : ‖x 0‖≤B := by simpa [swa] using (s c.2).2
    linarith
  --> this : 0 ≤ ∫ (x : X 3), en (fun x => g (x 0) * p ((rm 0) x)) x
  apply le_of_mul_le_mul_left _ n
  --> ⊢ (∫ (x : Space), g x ^ 2) * (-1 / 50 * ∫ (x : X 2), p x ^ 2) ≤ (∫ (x : Space), g x ^ 2) * ∫ (x : X 2), en p x
  linarith [mul_le_mul_of_nonneg_right e (show 0≤∫x,p x^2 by positivity),show 0≤(∫x,g x^2/‖x-nA‖)*∫x,p x^2 by clear * -; positivity]
def II (i:Fin 3) : ℝ := if i=2 then 70 else -1/50
lemma Ts.ri (h:Ts f) (i) : Integrable (rest i f) := by
  have w := fun j=>h.c (Pp i _ (Fin.succAbove_ne i j)) 0
  --> w : ∀ (j : Fin 2), HI (fun x => f x ^ 2 / ‖(Pp i (i.succAbove j) ⋯).L x - 0‖) (∫ (x : X 3), f x ^ 2 / ‖(Pp i (i.succAbove j) ⋯).L x - 0‖)
  refine (((hi h.e3.1).sub (((((h.d (Pe i)).mul (1/2)).sub ((h.c (Pe i) nA).mul 14)).sub ((h.c (Pe i) nB).mul 2)).add ((w 0).add (w 1)))).cg fun x=>?_).i
  --> x : X 3
  --> ⊢ en f x - (1 / 2 * D (Pe i) f x - 14 * (f x ^ 2 / ‖(Pe i).L x - nA‖) - 2 * (f x ^ 2 / ‖(Pe i).L x - nB‖) + (f x ^ 2 / ‖(Pp i (i.succAbove 0) ⋯).L x - 0‖ + f x ^ 2 / ‖(Pp i (i.succAbove 1) ⋯).L x - 0‖)) = rest i f x
  simp only [spl i,own,PeL,PpL,sub_zero]; /-> ⊢ 1 / 2 * D (Pe i) f x - 14 * (f x ^ 2 / ‖x i - nA‖) - 2 * (f x ^ 2 / ‖x i - nB‖) + f x ^ 2 / ‖x i - x (i.succAbove 0)‖ + f x ^ 2 / ‖x i - x (i.succAbove 1)‖ + rest i f x - (1 / 2 * D (Pe i) f x - 14 * (f x ^ 2 / ‖x i - nA‖) - 2 * (f x ^ 2 / ‖x i - nB‖) + (f x ^ 2 / ‖x i - x (i.succAbove 0)‖ + f x ^ 2 / ‖x i - x (i.succAbove 1)‖)) = rest i f x -/ ring
lemma ion (h:Ts f) (p:Pauli 2 f) (i) {M : Space →ℝ} (c:Continuous M) (n:∀y,0≤M y) : ∃v,0≤v ∧ HI (fun x=>M (x i)*(rest i f x-II i*f x^2)) v := by
  have I : Integrable fun x:X 3=>M (x i)*(rest i f x-II i*f x^2) := h.wt (by fun_prop) ((hi (h.ri i)).sub (h.n.mul _)).i (by intro x a b; /-> x : X 3;  a : f x = 0;  b : fderiv ℝ f x = 0  ⊢ rest i f x - II i * f x ^ 2 = 0 -/ simp [rest,D,a,b])
  refine ⟨_,?_,hi I⟩
  --> ⊢ 0 ≤ ∫ (x : X (2 + 1)), M (x i) * (rest i f x - II i * f x ^ 2)
  have m := (volume_preserving_piFinSuccAbove (fun _:Fin 3=>Space) i).symm
  --> m : MeasurePreserving (⇑(MeasurableEquiv.piFinSuccAbove (fun x => Space) i).symm) volume volume
  rw [←m.integral_comp']
  --> ⊢ 0 ≤ ∫ (x : Space × (Fin 2 → Space)), M ((MeasurableEquiv.piFinSuccAbove (fun x => Space) i).symm x i) * (rest i f ((MeasurableEquiv.piFinSuccAbove (fun x => Space) i).symm x) - II i * f ((MeasurableEquiv.piFinSuccAbove (fun x => Space) i).symm x) ^ 2) ∂volume
  refine le_of_le_of_eq ?_ (integral_prod _ (m.integrable_comp_of_integrable I)).symm
  --> ⊢ 0 ≤ ∫ (x : Space) (y : Fin 2 → Space), ((fun x => M (x i) * (rest i f x - II i * f x ^ 2)) ∘ ⇑…) (x, y)
  refine integral_nonneg fun y=>?_
  --> y : Space  ⊢ 0 y ≤ ∫ (y_1 : Fin 2 → Space), … (y, y_1)
  change 0≤∫z,M (ins i y z i)*(rest i f (ins i y z)-II i*f (ins i y z)^2)
  have r : ∀z,rm i (ins i y z)=z := fun z=>by funext j; /-> z : X 2;  j : Fin 2  ⊢ (rm i) (ins i y z) j = z j -/ simp [rma,ins]
  let L : X 2 →L[ℝ] X 3 := ∑j:Fin 2,(ContinuousLinearMap.single ℝ (fun _=>Space) (i.succAbove j)).comp (.proj j)
  have l : ins i y=fun z=>Pi.single i y+L z := by
    funext z; unfold ins; rw [Fin.insertNth_eq_iff]; constructor
    --> z : X 2  ⊢ y = (Pi.single i y + L z) i
    · simp [L]
    --> z : X 2  ⊢ z = i.removeNth (Pi.single i y + L z)
    · funext j; /-> j : Fin 2  ⊢ z j = i.removeNth (Pi.single i y + L z) j -/ fin_cases j <;> simp [L,Fin.removeNth,Pi.single_apply]
  have t : Ts fun z=>f (ins i y z) := ⟨h.s.comp (by change ContDiff ℝ oo (ins i y); rw [l]; exact contDiff_const.add L.contDiff),HasCompactSupport.intro (h.k.image (rm i).continuous) fun z hz=>by
    --> z : X 2;  hz : z ∉ ⇑(rm i) '' tsupport f  ⊢ f (ins i y z) = 0
    by_contra n; /-> n : ¬f (ins i y z) = 0  ⊢ False -/ exact hz ⟨_,subset_tsupport _ n,r z⟩⟩
  have d : ∀z v,fderiv ℝ (fun z=>f (ins i y z)) z v=fderiv ℝ f (ins i y z) (L v) := fun z v=>by
    --> z v : X 2  ⊢ (fderiv ℝ (fun z => f (ins i y z)) z) v = (fderiv ℝ f (ins i y z)) (L v)
    have : HasFDerivAt (ins i y) L z := by rw [l]; /-> ⊢ HasFDerivAt (fun z => Pi.single i y + L z) L z -/ exact L.hasFDerivAt.const_add _
    exact DFunLike.congr_fun ((df h.s _).hasFDerivAt.comp z this).fderiv v
  have e : ∀z,rest i f (ins i y z)=en (fun z=>f (ins i y z)) z := fun z=>by simp [rest,en,kin,D,d,r,L,Pe]
  simp only [e,show ∀z,ins i y z i=y by simp [ins]]
  --> ⊢ 0 ≤ ∫ (z : X 2), M y * (en (fun z => f (ins i y z)) z - II i * f (ins i y z) ^ 2)
  rw [(((hi t.e2).sub (t.n.mul _)).mul _).e]
  --> ⊢ 0 ≤ M y * ((∫ (x : X 2), en (fun z => f (ins i y z)) x) - II i * ∫ (x : X 2), f (ins i y x) ^ 2)
  refine mul_nonneg (n y) (sub_nonneg.2 ?_)
  --> ⊢ II i * ∫ (x : X 2), f (ins i y x) ^ 2 ≤ ∫ (x : X 2), en (fun z => f (ins i y z)) x
  unfold II; split_ifs with q
  --> q : i = 2  ⊢ 70 * ∫ (x : X 2), f (ins i y x) ^ 2 ≤ ∫ (x : X 2), en (fun z => f (ins i y z)) x
  · subst q
    --> I : Integrable (fun x => M (x 2) * (rest 2 f x - II 2 * f x ^ 2)) volume
    --> m : MeasurePreserving (⇑(MeasurableEquiv.piFinSuccAbove (fun x => Space) 2).symm) volume volume
    --> r : ∀ (z : X 2), (rm 2) (ins 2 y z) = z;  l : ins 2 y = fun z => Pi.single 2 y + L z
    --> t : Ts fun z => f (ins 2 y z)
    --> d : ∀ (z v : X 2), (fderiv ℝ (fun z => f (ins 2 y z)) z) v = (fderiv ℝ f (ins 2 y z)) (L v)
    --> e : ∀ (z : X 2), rest 2 f (ins 2 y z) = en (fun z => f (ins 2 y z)) z
    --> ⊢ 70 * ∫ (x : X 2), f (ins 2 y x) ^ 2 ≤ ∫ (x : X 2), en (fun z => f (ins 2 y z)) x
    refine ionD t fun u v=>?_
    --> u v : Space  ⊢ f (ins 2 y ![v, u]) = -f (ins 2 y ![u, v])
    rw [←pau.1 p]; congr 1; funext j; /-> j : Fin 3  ⊢ ins 2 y ![v, u] j = (ins 2 y ![u, v] ∘ ⇑(Equiv.swap 0 1)) j -/ fin_cases j <;> rfl
  --> q : ¬i = 2  ⊢ -1 / 50 * ∫ (x : X 2), f (ins i y x) ^ 2 ≤ ∫ (x : X 2), en (fun z => f (ins i y z)) x
  · exact ionU t
lemma apr (h:Mo.IsState f) (e:∫x,en f x≤1) (i) : ∫x,D (Pe i) f x≤1030 := by
  have t := st h
  --> t : Ts f
  obtain ⟨v,n,k⟩ := ion t h.2.2.1 i (M:=fun _=>1) continuous_const (by simp)
  --> v : ℝ;  n : 0 ≤ v;  k : HI (fun x => 1 * (rest i f x - II i * f x ^ 2)) v
  have := ((((((t.d (Pe i)).mul (1/2)).sub ((t.c (Pe i) nA).mul 14)).sub ((t.c (Pe i) nB).mul 2)).add k).add (t.n.mul (II i))).le (hi t.e3.1) fun x=>by
    --> x : X 3
    --> ⊢ 1 / 2 * D (Pe i) f x - 14 * (f x ^ 2 / ‖(Pe i).L x - nA‖) - 2 * (f x ^ 2 / ‖(Pe i).L x - nB‖) + 1 * (rest i f x - II i * f x ^ 2) + II i * f x ^ 2 ≤ en f x
    simp only [spl i,own,PeL]; /-> ⊢ 1 / 2 * D (Pe i) f x - 14 * (f x ^ 2 / ‖x i - nA‖) - 2 * (f x ^ 2 / ‖x i - nB‖) + 1 * (rest i f x - II i * f x ^ 2) + II i * f x ^ 2 ≤ 1 / 2 * D (Pe i) f x - 14 * (f x ^ 2 / ‖x i - nA‖) - 2 * (f x ^ 2 / ‖x i - nB‖) + f x ^ 2 / ‖x i - x (i.succAbove 0)‖ + f x ^ 2 / ‖x i - x (i.succAbove 1)‖ + rest i f x -/ linarith [show 0≤f x^2/‖x i-x (i.succAbove 0)‖+f x^2/‖x i-x (i.succAbove 1)‖ by positivity]
  --> this : (((1 / 2 * ∫ (x : X 3), D (Pe i) f x) - 14 * ∫ (x : X 3), f x ^ 2 / ‖(Pe i).L x - nA‖) - 2 * ∫ (x : X 3), f x ^ 2 / ‖(Pe i).L x - nB‖) + v + II i * ∫ (x : X 3), f x ^ 2 ≤ ∫ (x : X 3), en f x
  have b := fun c=>(t.hyd (Pe i) c 32 (by norm_num)).2
  --> b : ∀ (c : Space), ∫ (x : X 3), f x ^ 2 / ‖(Pe i).L x - c‖ ≤ (1 / (2 * 32) * ∫ (x : X 3), D (Pe i) f x) + 32 / 2 * ∫ (x : X 3), f x ^ 2
  rw [h.2.2.2] at this b
  --> this : … + II i * 1 ≤ ∫ (x : X 3), en f x;  b : ∀ (c : Space), … ≤ … + 32 / 2 * 1
  linarith [b nA,b nB,show -1/50≤II i by unfold II; /-> ⊢ -1 / 50 ≤ if i = 2 then 70 else -1 / 50 -/ split_ifs <;> norm_num]
def Near (p:(X 3 →ℝ)→Prop) := ∃ε>0,∀f,Mo.IsState f → ∫x,en f x≤ε → p f
def W (M f:X 3 →ℝ) (x) := M x*en f x+f x/2*∑i,∑k,fderiv ℝ M x ((Pe i).e k)*fderiv ℝ f x ((Pe i).e k)
lemma Wi {M} (m:ContDiff ℝ oo M) (h:Ts f) : Integrable (W M f) :=
  (h.wt m.continuous h.e3.1 (by intro x a b; simp [en,kin,D,a,b])).add (h.int ((h.s.continuous.div_const 2).mul (continuous_finset_sum _ fun _ _=>continuous_finset_sum _ fun _ _=>(dc m _).mul (dc h.s _))) (by intro x a b; /-> x : X 3;  a : f x = 0;  b : fderiv ℝ f x = 0  ⊢ f x / 2 * ∑ i, ∑ k, (fderiv ℝ M x) ((Pe i).e k) * (fderiv ℝ f x) ((Pe i).e k) = 0 -/ simp [a]))
lemma stat {M:X 3 →ℝ} (m:ContDiff ℝ oo M) (s:∀x,M (x∘Equiv.swap 0 1)=M x) (B:ℝ) (b:∀x,|M x|≤B) (d:∀x i k,|fderiv ℝ M x ((Pe i).e k)|≤B) : Near fun f=>(∫x,en f x)≤1 ∧ ∫x,W M f x≤1 := by
  let K := B^2*(13000+|E0+2|)
  have K0 : 0≤K := by positivity
  obtain ⟨t,t0,t1⟩ := exists_pos_mul_lt one_pos K
  --> t : ℝ;  t0 : 0 < t;  t1 : K * t < 1
  refine ⟨min t 1,by positivity,fun f h e=>?_⟩
  --> f : (Fin 3 → Space) → ℝ;  h : Mo.IsState f;  e : ∫ (x : X 3), en f x ≤ min t 1
  --> ⊢ (fun f => ∫ (x : X 3), en f x ≤ 1 ∧ ∫ (x : X 3), W M f x ≤ 1) f
  rw [le_min_iff] at e
  --> e : ∫ (x : X 3), en f x ≤ t ∧ ∫ (x : X 3), en f x ≤ 1
  --> ⊢ ∫ (x : X 3), en f x ≤ 1 ∧ ∫ (x : X 3), W M f x ≤ 1
  refine ⟨e.2,?_⟩
  --> ⊢ ∫ (x : X 3), W M f x ≤ 1
  have T := st h
  --> T : Ts f
  have U := T.mul m
  --> U : Ts fun x => M x * f x
  have sq : ∀u v:ℝ,|u|≤B → (u*v)^2≤B^2*v^2 := fun u v h=>by rw [mul_pow,←sq_abs u]; /-> u v : ℝ;  h : |u| ≤ B  ⊢ |u| ^ 2 * v ^ 2 ≤ B ^ 2 * v ^ 2 -/ gcongr
  have n := U.n.le (T.n.mul (B^2)) fun x=>sq _ _ (b x)
  --> n : ∫ (x : X 3), (M x * f x) ^ 2 ≤ B ^ 2 * ∫ (x : X 3), f x ^ 2
  have k := fun i=>(U.d (Pe i)).le (((T.d (Pe i)).mul (2*B^2)).add (T.n.mul (6*B^2))) fun x=>by
    --> i : Fin 3;  x : X 3
    --> ⊢ D (Pe i) (fun x => M x * f x) x ≤ 2 * B ^ 2 * D (Pe i) f x + 6 * B ^ 2 * f x ^ 2
    have q : ∀k,fderiv ℝ (fun x=>M x*f x) x ((Pe i).e k)^2≤2*B^2*(fderiv ℝ f x ((Pe i).e k)^2+f x^2) := fun k=>by
      --> k : Fin 3
      --> ⊢ (fderiv ℝ (fun x => M x * f x) x) ((Pe i).e k) ^ 2 ≤ 2 * B ^ 2 * ((fderiv ℝ f x) ((Pe i).e k) ^ 2 + f x ^ 2)
      rw [dmul m T.s]
      --> ⊢ (M x * (fderiv ℝ f x) ((Pe i).e k) + f x * (fderiv ℝ M x) ((Pe i).e k)) ^ 2 ≤ …
      generalize fderiv ℝ f x _=u
      --> u : ℝ  ⊢ (M x * u + f x * (fderiv ℝ M x) ((Pe i).e k)) ^ 2 ≤ 2 * B ^ 2 * (u ^ 2 + f x ^ 2)
      linarith [sq _ u (b x),sq _ (f x) (d x i k),sq_nonneg (M x*u-f x*fderiv ℝ M x ((Pe i).e k))]
    simp only [D,Fin.sum_univ_three]; /-> ⊢ (fderiv ℝ (fun x => M x * f x) x) ((Pe i).e 0) ^ 2 + (fderiv ℝ (fun x => M x * f x) x) ((Pe i).e 1) ^ 2 + (fderiv ℝ (fun x => M x * f x) x) ((Pe i).e 2) ^ 2 ≤ 2 * B ^ 2 * ((fderiv ℝ f x) ((Pe i).e 0) ^ 2 + (fderiv ℝ f x) ((Pe i).e 1) ^ 2 + (fderiv ℝ f x) ((Pe i).e 2) ^ 2) + 6 * B ^ 2 * f x ^ 2 -/ linarith [q 0,q 1,q 2]
  --> k : ∀ (i : Fin 3), ∫ (x : X 3), D (Pe i) (fun x => M x * f x) x ≤ (2 * B ^ 2 * ∫ (x : X 3), D (Pe i) f x) + 6 * B ^ 2 * ∫ (x : X 3), f x ^ 2
  rw [h.2.2.2] at n k
  --> n : ∫ (x : X 3), (M x * f x) ^ 2 ≤ B ^ 2 * 1;  k : ∀ (i : Fin 3), … ≤ … + 6 * B ^ 2 * 1
  have a := fun i=>mul_le_mul_of_nonneg_left (apr h e.2 i) (sq_nonneg B)
  --> a : ∀ (i : Fin 3), B ^ 2 * ∫ (x : X 3), D (Pe i) f x ≤ B ^ 2 * 1030
  have q : (∫x,en (fun x=>M x*f x) x)≤K := by
    have := U.e3.2.1
    --> this : ∫ (x : X 3), en (fun x => M x * f x) x ≤ (2 * ∑ i, ∫ (x : X 3), D (Pe i) (fun x => M x * f x) x) + (E0 + 2) * ∫ (x : X 3), (M x * f x) ^ 2
    rw [Fin.sum_univ_three] at this
    --> this : … ≤ 2 * (((∫ (x : X 3), D (Pe 0) (fun x => M x * f x) x) + ∫ (x : X 3), D (Pe 1) (fun x => M x * f x) x) + ∫ (x : X 3), D (Pe 2) (fun x => M x * f x) x) + …
    unfold K
    --> ⊢ ∫ (x : X 3), en (fun x => M x * f x) x ≤ B ^ 2 * (13000 + |E0 + 2|)
    linarith [k 0,k 1,k 2,a 0,a 1,a 2,sq_nonneg B,mul_le_mul (le_abs_self (E0+2)) n (by positivity) (abs_nonneg _)]
  have m2 : ContDiff ℝ oo fun x=>1-t*M x := by fun_prop
  have z := qn (T.mul m2) (pau.2 fun x=>by simp [s,pau.1 h.2.2.1])
  --> z : 0 ≤ ∫ (x : X 3), en (fun x => (1 - t * M x) * f x) x
  have := (hi (T.mul m2).e3.1).le (((hi T.e3.1).sub ((hi (Wi m T)).mul (2*t))).add ((hi U.e3.1).mul (t^2))) fun x=>by
    --> x : X 3
    --> ⊢ en (fun x => (1 - t * M x) * f x) x ≤ en f x - 2 * t * W M f x + t ^ 2 * en (fun x => M x * f x) x
    simp only [W,en,kin,D,dmul m2 T.s,dmul m T.s,(((df m x).hasFDerivAt.const_mul t).const_sub 1).fderiv,Fin.sum_univ_three,ContinuousLinearMap.neg_apply,ContinuousLinearMap.smul_apply,smul_eq_mul]
    apply le_of_eq; ring
  --> this : ∫ (x : X 3), en (fun x => (1 - t * M x) * f x) x ≤ ((∫ (x : X 3), en f x) - 2 * t * ∫ (x : X 3), W M f x) + t ^ 2 * ∫ (x : X 3), en (fun x => M x * f x) x
  apply le_of_mul_le_mul_left _ t0
  --> ⊢ t * ∫ (x : X 3), W M f x ≤ t * 1
  linarith [mul_le_mul_of_nonneg_left q (sq_nonneg t),mul_lt_mul_of_pos_left t1 t0,e.1]
variable {F G y z:ℝ→ℝ} {I C a:ℝ}
def MF (F:ℝ→ℝ) (a:ℝ) (i:Fin 3) (x:X 3) := F (S a (x i-nA))
lemma MFd (r:Rad F G) (ha:0<a) (i j k x) : fderiv ℝ (MF F a i) x ((Pe j).e k)=if j=i then G (S a (x i-nA))/S a (x i-nA)*(x i-nA) k else 0 := by
  split_ifs with h
  --> h : j = i
  --> ⊢ (fderiv ℝ (MF F a i) x) ((Pe j).e k) = G (S a (x i - nA)) / S a (x i - nA) * (x i - nA).ofLp k
  · subst h; /-> ⊢ (fderiv ℝ (MF F a j) x) ((Pe j).e k) = G (S a (x j - nA)) / S a (x j - nA) * (x j - nA).ofLp k -/ exact r.d ha (Pe j) nA x k
  --> h : ¬j = i  ⊢ (fderiv ℝ (MF F a i) x) ((Pe j).e k) = 0
  refine (DFunLike.congr_fun ((df (r.sm ha P1 nA) _).hasFDerivAt.comp x (Pe i).L.hasFDerivAt).fderiv ((Pe j).e k)).trans ?_
  --> ⊢ (fderiv ℝ (fun x => F (S a (P1.L x - nA))) ((Pe i).L x) ∘SL (Pe i).L) ((Pe j).e k) = 0
  simp [Pe,Ne.symm h]
lemma MFb (c:Cert F G y z I C) (ha:0<a) : ∃B,(∀i x,|MF F a i x|≤B) ∧ ∀i x j k,|fderiv ℝ (MF F a i) x ((Pe j).e k)|≤B := by
  refine ⟨max (3/a) (1000/a^2),fun i x=>le_max_of_le_left ?_,fun i x j k=>le_max_of_le_right ?_⟩
  --> i : Fin 3;  x : X 3  ⊢ |MF F a i x| ≤ 3 / a
  all_goals have p := Sp ha (x i-nA); have l := Sa a (x i-nA)
  --> p : 0 < S a (x i - nA);  l : a ≤ S a (x i - nA)
  · rw [MF,abs_of_pos (c.p _ p)]; /-> ⊢ F (S a (x i - nA)) ≤ 3 / a -/ exact (sub_nonneg.1 (c.q _ p)).trans (by gcongr)
  --> j k : Fin 3;  p : 0 < S a (x i - nA);  l : a ≤ S a (x i - nA)
  --> ⊢ |(fderiv ℝ (MF F a i) x) ((Pe j).e k)| ≤ 1000 / a ^ 2
  rw [MFd c.dF ha]; split_ifs
  --> h✝ : j = i  ⊢ |G (S a (x i - nA)) / S a (x i - nA) * (x i - nA).ofLp k| ≤ 1000 / a ^ 2
  · have u : |(x i-nA) k|≤S a (x i-nA) := (PiLp.norm_apply_le (x i-nA) k).trans (Sr _ _)
    have v : |G (S a (x i-nA))|≤1000/S a (x i-nA)^2 := abs_le.2 ⟨by linarith [c.t _ p],by linarith [c.s _ p]⟩
    rw [abs_mul,abs_div,abs_of_pos p,div_mul_eq_mul_div,div_le_iff₀ p]
    --> ⊢ |G (S a (x i - nA))| * |(x i - nA).ofLp k| ≤ 1000 / a ^ 2 * S a (x i - nA)
    exact mul_le_mul (v.trans (by gcongr)) u (abs_nonneg _) (by positivity)
  --> h✝ : ¬j = i  ⊢ |0| ≤ 1000 / a ^ 2
  · rw [abs_zero]; /-> ⊢ 0 ≤ 1000 / a ^ 2 -/ positivity
lemma scal (c:Cert F G y z I C) (ha:0<a) (h1:a≤1/10^30) {r s b:ℝ} (hr:0<r) (hs:0<s) (hb:0≤b) (e:s^2=r^2+a^2) (tr:7/10≤r+b) :
    3*a^2/s^5≤3*y s+z s/s*r^2-(G s+y s*s)^2/(2*F s)+4*F s*(I-14/r-2/b)+(C+1)+1/1000/r^2+4/25/b := by
  have p := c.p s hs
  --> p : 0 < F s
  have rs : r≤ s := by nlinarith
  have sr : s-r≤a := by nlinarith
  have v : (G s+y s*s)^2/(2*F s)≤_ := (div_le_iff₀' (by positivity)).2 (sub_nonneg.1 (c.v s hs))
  --> v : (G s + y s * s) ^ 2 / (2 * F s) ≤ 3 * y s + z s * s + 4 * F s * (I - 14 / s - 2 * (143 / 100 + 2 * s + 11 / 2 * s ^ 2)) + C
  have he : F s/b≤F s*(143/100+2*s+11/2*s^2)+1/50/b := by
    rcases le_total (3/10) s with l|l
    --> l : 3 / 10 ≤ s
    · exact le_add_of_nonneg_of_le (by positivity) (div_le_div_of_nonneg_right (sub_nonneg.1 (c.r s hs l)) hb)
    --> l : s ≤ 3 / 10
    refine le_add_of_le_of_nonneg ?_ (by positivity)
    --> ⊢ F s / b ≤ F s * (143 / 100 + 2 * s + 11 / 2 * s ^ 2)
    rw [div_le_iff₀ (by linarith),mul_assoc]
    --> ⊢ F s ≤ F s * ((143 / 100 + 2 * s + 11 / 2 * s ^ 2) * b)
    apply le_mul_of_one_le_right p.le
    --> ⊢ 1 ≤ (143 / 100 + 2 * s + 11 / 2 * s ^ 2) * b
    linarith [mul_nonneg (show 0≤143/100+2*s+11/2*s^2 by positivity) (show 0≤b+s-7/10 by linarith),mul_le_mul_of_nonneg_left l (sq_nonneg s),sq_nonneg (s-1/50),mul_nonneg (sub_nonneg.2 l) (sq_nonneg (s-1/50))]
  have m : F s*(1/r-1/s)≤3/s*(a/(r*s)) := mul_le_mul (sub_nonneg.1 (c.q s hs)) (by rw [div_sub_div _ _ hr.ne' hs.ne']; gcongr; linarith) (sub_nonneg.2 (by gcongr)) (by positivity)
  have u := mul_nonneg (sq_nonneg a) (c.u s hs)
  --> u : 0 ≤ a ^ 2 * (-z s / s - 30001 / 10000 / s ^ 5 + 1000000 / s ^ 4)
  have w : ∀t:ℝ,0≤t → 10^7*t^4≤t^5/10000+10^60 := fun t h=>by
    --> t : ℝ;  h : 0 ≤ t  ⊢ 10 ^ 7 * t ^ 4 ≤ t ^ 5 / 10000 + 10 ^ 60
    rcases le_total t (10^11) with l|l
    --> l : t ≤ 10 ^ 11
    · linarith [pow_le_pow_left₀ h l 4,pow_nonneg h 5]
    --> l : 10 ^ 11 ≤ t
    · linarith [mul_le_mul_of_nonneg_left l (pow_nonneg h 4)]
  have w := mul_le_mul_of_nonneg_left (w (1/s) (by positivity)) (sq_nonneg a)
  --> w : a ^ 2 * (10 ^ 7 * (1 / s) ^ 4) ≤ a ^ 2 * ((1 / s) ^ 5 / 10000 + 10 ^ 60)
  have a2 := pow_le_pow_left₀ ha.le h1 2
  --> a2 : a ^ 2 ≤ (1 / 10 ^ 30) ^ 2
  have q := sq_nonneg (1/r-84000*a/s^2)
  --> q : 0 ≤ (1 / r - 84000 * a / s ^ 2) ^ 2
  rw [show z s/s*r^2=z s*s-a^2*z s/s by rw [eq_sub_of_add_eq e.symm]; /-> ⊢ z s / s * (s ^ 2 - a ^ 2) = z s * s - a ^ 2 * z s / s -/ field_simp]
  --> ⊢ 3 * a ^ 2 / s ^ 5 ≤ 3 * y s + (z s * s - a ^ 2 * z s / s) - (G s + y s * s) ^ 2 / (2 * F s) + 4 * F s * (I - 14 / r - 2 / b) + (C + 1) + 1 / 1000 / r ^ 2 + 4 / 25 / b
  linear_combination v+8*he+56*m+u+w+10^60*a2+1/1000*q+1944000*sq_nonneg (a/s^2)
def rho (a:ℝ) (i:Fin 3) (f:X 3 →ℝ) := ∫x,spike a ‖x i-nA‖*f x^2
lemma rhi (t:Ts f) (ha:0<a) (i) : HI (fun x=>spike a ‖x i-nA‖*f x^2) (rho a i f) :=
  hi (t.int (Continuous.mul (continuous_const.div (by fun_prop) fun x=>by positivity) (t.s.continuous.pow 2)) (by intro x a b; /-> ha : 0 < a✝;  x : X 3;  a : f x = 0;  b : fderiv ℝ f x = 0  ⊢ spike a✝ ‖x i - nA‖ * f x ^ 2 = 0 -/ simp [a]))
lemma one (i) (c:Cert F G y z (II i) C) (ha:0<a) (h1:a≤1/10^30) (h:Mo.IsState f) (e:∫x,en f x≤1) : 0≤rho a i f ∧ 12566/1000*rho a i f≤4*(∫x,W (MF F a i) f x)+C+11 := by
  have t := st h
  --> t : Ts f
  have r0 : 0≤rho a i f := by unfold rho spike; /-> ⊢ 0 ≤ ∫ (x : X 3), 3 * a ^ 2 / (4 * Real.pi * √(‖x i - nA‖ ^ 2 + a ^ 2) ^ 5) * f x ^ 2 -/ positivity
  refine ⟨r0,?_⟩
  --> ⊢ 12566 / 1000 * rho a i f ≤ (4 * ∫ (x : X 3), W (MF F a i) f x) + C + 11
  obtain ⟨v,n,k⟩ := ion t h.2.2.1 i (c.dF.sm ha P1 nA).continuous (fun _=>(c.p _ (Sp ha _)).le)
  --> v : ℝ;  n : 0 ≤ v;  k : HI (fun x => F (S a (P1.L (x i) - nA)) * (rest i f x - II i * f x ^ 2)) v
  have A := ((rhi t ha i).mul (4*Real.pi)).add (k.mul 4)
  --> A : HI (fun x => 4 * Real.pi * (spike a ‖x i - nA‖ * f x ^ 2) + 4 * (F (S a (P1.L (x i) - nA)) * (rest i f x - II i * f x ^ 2))) (4 * Real.pi * rho a i f + 4 * v)
  have B := (((((hi (Wi (M:=MF F a i) (c.dF.sm ha (Pe i) nA) t)).mul 4).add ((t.mul t.s).div c.dy ha (Pe i) nA)).add (t.n.mul (C+1))).add ((hi (t.hardy (Pe i) nA).1).mul (1/1000))).add ((t.c (Pe i) nB).mul (4/25))
  have := integral_mono_ae A.i B.i (((Pe i).ae nA).mono fun x hx=>by
    --> x : X 3;  hx : 0 < ‖(Pe i).L x - nA‖  ⊢ (long)
    have w : W (MF F a i) f x=F (S a (x i-nA))*en f x+f x/2*(G (S a (x i-nA))/S a (x i-nA)*R (Pe i) nA f x) := by
      simp only [W,MFd c.dF ha]; rw [Finset.sum_comm]; /-> ⊢ MF F a i x * en f x + f x / 2 * ∑ y, ∑ x_1, (if x_1 = i then G (S a (x i - nA)) / S a (x i - nA) * (x i - nA).ofLp y else 0) * (fderiv ℝ f x) ((Pe x_1).e y) = … -/ simp [MF,R,Finset.mul_sum,mul_assoc]
    have sp : spike a ‖x i-nA‖=3*a^2/(4*Real.pi*S a (x i-nA)^5) := rfl
    simp only [w,Rsq t,PeL,P1L,spl i,own,sp] at hx ⊢
    --> hx : 0 < ‖x i - nA‖  ⊢ (long)
    have hs := Sp ha (x i-nA)
    --> hs : 0 < S a (x i - nA)  ⊢ (long)
    have tr : 7/10≤‖x i-nA‖+‖x i-nB‖ := by
      have u := fun o : Space=>abs_le.1 (show |x i 2-o 2|≤‖x i-o‖ from PiLp.norm_apply_le (x i-o) 2)
      --> u : ∀ (o : Space), -‖x i - o‖ ≤ (x i).ofLp 2 - o.ofLp 2 ∧ (x i).ofLp 2 - o.ofLp 2 ≤ ‖x i - o‖
      have : nB 2-nA 2=7/10 := by simp [nA,nB]; /-> ⊢ 0.613 + 87e-3 = 7 / 10 -/ norm_num
      linarith [u nA,u nB]
    have e := Ssq a (x i-nA)
    --> e : S a (x i - nA) ^ 2 = ‖x i - nA‖ ^ 2 + a ^ 2  ⊢ (long)
    generalize S a (x i-nA)=s at hs e ⊢
    --> s : ℝ;  hs : 0 < s;  e : s ^ 2 = ‖x i - nA‖ ^ 2 + a ^ 2  ⊢ (long)
    have p := c.p s hs
    --> p : 0 < F s  ⊢ (long)
    have q := mul_le_mul_of_nonneg_right (scal c ha h1 hx hs (norm_nonneg _) e tr) (sq_nonneg (f x))
    --> q : 3 * a ^ 2 / s ^ 5 * f x ^ 2 ≤ (3 * y s + z s / s * ‖x i - nA‖ ^ 2 - (G s + y s * s) ^ 2 / (2 * F s) + 4 * F s * (II i - 14 / ‖x i - nA‖ - 2 / ‖x i - nB‖) + (C + 1) + 1 / 1000 / ‖x i - nA‖ ^ 2 + 4 / 25 / ‖x i - nB‖) * f x ^ 2
    --> ⊢ (long)
    have o := mul_nonneg p.le (sos (Pe i) nA f x ((G s+y s*s)*f x/(2*F s*s)))
    --> o : 0 ≤ F s * (D (Pe i) f x + 2 * ((G s + y s * s) * f x / (2 * F s * s)) * R (Pe i) nA f x + ((G s + y s * s) * f x / (2 * F s * s)) ^ 2 * ‖(Pe i).L x - nA‖ ^ 2)
    --> ⊢ (long)
    have n : 0≤4*F s*(f x^2/‖x i-x (i.succAbove 0)‖+f x^2/‖x i-x (i.succAbove 1)‖)+2*F s*((G s+y s*s)*f x/(2*F s*s))^2*a^2 := by positivity
    rw [PeL] at o
    --> o : 0 ≤ F s * (… + … * ‖x i - nA‖ ^ 2)  ⊢ (long)
    rw [eq_sub_of_add_eq' e.symm] at n
    --> n : 0 ≤ … + … * (s ^ 2 - ‖x i - nA‖ ^ 2)  ⊢ (long)
    linear_combination (norm:=skip) q+2*o+n
    apply le_of_eq
    generalize f x^2/‖x i-x (i.succAbove 0)‖=u
    --> u : ℝ  ⊢ (long)
    generalize f x^2/‖x i-x (i.succAbove 1)‖=v
    --> n✝ : 0 ≤ v✝;  k : HI (fun x => F (S a (P1.L (x i) - nA)) * (rest i f x - II i * f x ^ 2)) v✝
    --> A : HI … (4 * Real.pi * rho a i f + 4 * v✝)  ⊢ (long)
    simp only [div_eq_mul_inv _ ‖x i-nB‖]
    generalize ‖x i-nB‖⁻¹=w
    --> w : ℝ  ⊢ (long)
    field_simp; ring)
  rw [A.e,B.e] at this
  --> this : 4 * Real.pi * rho a i f + 4 * v ≤ (((4 * ∫ (x : X 3), W (MF F a i) f x) + 0 + (C + 1) * ∫ (x : X 3), f x ^ 2) + 1 / 1000 * ∫ (x : X 3), f x ^ 2 / ‖(Pe i).L x - nA‖ ^ 2) + 4 / 25 * ∫ (x : X 3), f x ^ 2 / ‖(Pe i).L x - nB‖
  have b := (t.hyd (Pe i) nB 32 (by norm_num)).2
  --> b : ∫ (x : X 3), f x ^ 2 / ‖(Pe i).L x - nB‖ ≤ (1 / (2 * 32) * ∫ (x : X 3), D (Pe i) f x) + 32 / 2 * ∫ (x : X 3), f x ^ 2
  rw [h.2.2.2] at this b
  --> this : 4 * Real.pi * rho a i f + 4 * v ≤ (… + (C + 1) * 1 + …) + …
  --> b : ∫ (x : X 3), f x ^ 2 / ‖(Pe i).L x - nB‖ ≤ (1 / (2 * 32) * ∫ (x : X 3), D (Pe i) f x) + 32 / 2 * 1
  linarith [(t.hardy (Pe i) nA).2,apr h e i,mul_le_mul_of_nonneg_right Real.pi_gt_d4.le r0]
end
def LO := -(CD+15)/(12566/1000)
def UP := (2*CU+26)/(12566/1000)
lemma near {a:ℝ} (ha:0<a) (h1:a≤1/10^30) : Near fun f=>mean (spinSum 2 fun y=>spike a ‖y-nA‖) f∈Set.Icc LO UP := by
  obtain ⟨B,b,d⟩ := MFb certD ha
  --> B : ℝ;  b : ∀ (i : Fin 3) (x : X 3), |MF FD a i x| ≤ B
  --> d : ∀ (i : Fin 3) (x : X 3) (j k : Fin 3), |(fderiv ℝ (MF FD a i) x) ((Pe j).e k)| ≤ B
  obtain ⟨e1,p1,k1⟩ := stat (M:=MF FD a 2) (certD.dF.sm ha (Pe 2) nA) (fun x=>rfl) B (b 2) (d 2)
  --> e1 : ℝ;  p1 : e1 > 0
  --> k1 : ∀ (f : (Fin 3 → Space) → ℝ), Mo.IsState f → ∫ (x : X 3), en f x ≤ e1 → (fun f => ∫ (x : X 3), en f x ≤ 1 ∧ ∫ (x : X 3), W (MF FD a 2) f x ≤ 1) f
  obtain ⟨B,b,d⟩ := MFb certU ha
  --> b✝ : ∀ (i : Fin 3) (x : X 3), |MF FD a i x| ≤ B✝
  --> d✝ : ∀ (i : Fin 3) (x : X 3) (j k : Fin 3), |(fderiv ℝ (MF FD a i) x) ((Pe j).e k)| ≤ B✝
  --> b : ∀ (i : Fin 3) (x : X 3), |MF FU a i x| ≤ B
  --> d : ∀ (i : Fin 3) (x : X 3) (j k : Fin 3), |(fderiv ℝ (MF FU a i) x) ((Pe j).e k)| ≤ B
  have m : ∀i,ContDiff ℝ oo (MF FU a i) := fun i=>certU.dF.sm ha (Pe i) nA
  have da := fun x=>fderiv_fun_add (df (m 0) x) (df (m 1) x)
  --> da : ∀ (x : X 3), fderiv ℝ (fun y => MF FU a 0 y + MF FU a 1 y) x = fderiv ℝ (MF FU a 0) x + fderiv ℝ (MF FU a 1) x
  obtain ⟨e2,p2,k2⟩ := stat ((m 0).add (m 1)) (fun x=>by simp [MF,add_comm]) (B+B) (fun x=>(abs_add_le _ _).trans (add_le_add (b _ _) (b _ _))) (fun x i k=>by rw [da]; /-> x : X 3;  i k : Fin 3  ⊢ |(fderiv ℝ (MF FU a 0) x + fderiv ℝ (MF FU a 1) x) ((Pe i).e k)| ≤ B + B -/ exact (abs_add_le _ _).trans (add_le_add (d 0 x i k) (d 1 x i k)))
  --> e2 : ℝ;  p2 : e2 > 0
  --> k2 : ∀ (f : (Fin 3 → Space) → ℝ), Mo.IsState f → ∫ (x : X 3), en f x ≤ e2 → (fun f => ∫ (x : X 3), en f x ≤ 1 ∧ ∫ (x : X 3), W (fun x => MF FU a 0 x + MF FU a 1 x) f x ≤ 1) f
  refine ⟨min e1 e2,lt_min p1 p2,fun f h e=>?_⟩
  --> f : (Fin 3 → Space) → ℝ;  h : Mo.IsState f;  e : ∫ (x : X 3), en f x ≤ min e1 e2
  --> ⊢ (fun f => mean (spinSum 2 fun y => spike a ‖y - nA‖) f ∈ Set.Icc LO UP) f
  rw [le_min_iff] at e
  --> e : ∫ (x : X 3), en f x ≤ e1 ∧ ∫ (x : X 3), en f x ≤ e2
  --> ⊢ mean (spinSum 2 fun y => spike a ‖y - nA‖) f ∈ Set.Icc LO UP
  obtain ⟨l,w1⟩ := k1 f h e.1
  --> l : ∫ (x : X 3), en f x ≤ 1;  w1 : ∫ (x : X 3), W (MF FD a 2) f x ≤ 1
  obtain ⟨-,w2⟩ := k2 f h e.2
  --> w2 : ∫ (x : X 3), W (fun x => MF FU a 0 x + MF FU a 1 x) f x ≤ 1
  have t := st h
  --> t : Ts f
  have w := ((hi (Wi (m 0) t)).add (hi (Wi (m 1) t))).le (hi (Wi ((m 0).add (m 1)) t)) fun x=>by
    --> x : X 3  ⊢ W (MF FU a 0) f x + W (MF FU a 1) f x ≤ W (fun x => MF FU a 0 x + MF FU a 1 x) f x
    simp only [W,da,ContinuousLinearMap.add_apply,Fin.sum_univ_three]; apply le_of_eq; ring
  --> w : (∫ (x : X 3), W (MF FU a 0) f x) + ∫ (x : X 3), W (MF FU a 1) f x ≤ ∫ (x : X 3), W (fun x => MF FU a 0 x + MF FU a 1 x) f x
  have q : mean (spinSum 2 fun y=>spike a ‖y-nA‖) f=rho a 0 f+rho a 1 f-rho a 2 f := ((((rhi t ha 0).add (rhi t ha 1)).sub (rhi t ha 2)).cg fun x=>by simp [spinSum,Fin.sum_univ_three]; ring).e
  simp only [q,LO,UP]
  --> ⊢ rho a 0 f + rho a 1 f - rho a 2 f ∈ Set.Icc (-(CD + 15) / (12566 / 1000)) ((2 * CU + 26) / (12566 / 1000))
  constructor <;> linarith [one 0 certU ha h1 h l,one 1 certU ha h1 h l,one 2 certD ha h1 h l]
lemma gv {A:(X 3 →ℝ)→ℝ} {l u:ℝ} (h:Near fun f=>A f∈Set.Icc l u) : Mo.groundValue A∈Set.Icc l u := by
  obtain ⟨e,p,k⟩ := h
  --> e : ℝ;  p : e > 0
  --> k : ∀ (f : (Fin 3 → Space) → ℝ), Mo.IsState f → ∫ (x : X 3), en f x ≤ e → (fun f => A f ∈ Set.Icc l u) f
  have key : ∀s:Set ℝ,l∈s → (∀v∈s,v≤u) → sSup s∈Set.Icc l u := fun s a b=>⟨le_csSup ⟨u,b⟩ a,csSup_le ⟨l,a⟩ b⟩
  refine key _ ⟨e,p,fun f h b=>(k f h (by linarith [ene h])).1⟩ ?_
  --> ⊢ ∀ v ∈ {a | ∃ ε > 0, ∀ (ψ : (Fin 3 → Space) → ℝ), Mo.IsState ψ → Mo.energy ψ ≤ Mo.groundEnergy + ε → a ≤ A ψ}, v ≤ u
  rintro v ⟨d,q,m⟩
  --> v d : ℝ;  q : d > 0
  --> m : ∀ (ψ : (Fin 3 → Space) → ℝ), Mo.IsState ψ → Mo.energy ψ ≤ Mo.groundEnergy + d → v ≤ A ψ
  obtain ⟨_,⟨f,h,rfl⟩,b⟩ := Real.lt_sInf_add_pos (Set.Nonempty.image Mo.energy (s:={f|Mo.IsState f}) exs) (lt_min p q)
  --> f : (Fin 3 → Space) → ℝ;  h : f ∈ {f | Mo.IsState f}
  --> b : Mo.energy f < sInf (Mo.energy '' {f | Mo.IsState f}) + min e d
  change _<Mo.groundEnergy+_ at b
  --> b : Mo.energy f < Mo.groundEnergy + min e d
  exact (m f h (by linarith [min_le_right e d])).trans (k f h (by linarith [ene h,min_le_left e d])).2
lemma fin : LO≤quantity ∧ quantity≤UP := by
  have e := Filter.Eventually.mono (Ioc_mem_nhdsGT (show (0:ℝ)<1/10^30 by norm_num)) fun a h=>gv (near h.1 h.2)
  --> e : ∀ᶠ (x : ℝ) in nhdsWithin 0 (Set.Ioi 0), Mo.groundValue (mean (spinSum 2 fun y => spike x ‖y - nA‖)) ∈ Set.Icc LO UP
  have l := e.mono fun _ h=>h.1
  --> l : ∀ᶠ (x : ℝ) in nhdsWithin 0 (Set.Ioi 0), LO ≤ Mo.groundValue (mean (spinSum 2 fun y => spike x ‖y - nA‖))
  have u := e.mono fun _ h=>h.2
  --> u : ∀ᶠ (x : ℝ) in nhdsWithin 0 (Set.Ioi 0), Mo.groundValue (mean (spinSum 2 fun y => spike x ‖y - nA‖)) ≤ UP
  exact ⟨Filter.le_liminf_of_le (Filter.isCoboundedUnder_ge_of_eventually_le _ u) l,Filter.liminf_le_of_frequently_le u.frequently ⟨_,l⟩⟩
theorem main : Facts → Claim (-1495.0) ∧ ¬Claim (4920.43) := by
  intro _
  --> a✝ : Facts
  have h := fin
  --> h : LO ≤ quantity ∧ quantity ≤ UP
  simp only [LO,UP,CU,CD] at h
  --> h : -(18771 + 15) / (12566 / 1000) ≤ quantity ∧ quantity ≤ (2 * 30902 + 26) / (12566 / 1000)
  unfold Claim
  --> ⊢ -1495.0 ≤ quantity ∧ ¬4920.43 ≤ quantity
  exact ⟨by linarith [h.1],fun k => by linarith [h.2]⟩
```
